# Energy of adenine (C₅H₅N₅): bounds proved in Lean

## Problem

I want rigorous lower and upper bounds on the ground-state energy of adenine (C₅H₅N₅), in hartree. It has 70 electrons, whose total spin is free. The Hamiltonian is the nonrelativistic Coulomb one, with fixed point nuclei, and the energy includes their repulsion. The Lean file below gives their positions in bohr.

## Result

The exact value is between -484.292 and -464.29. The bounds differ by 4.1% of the size of the lower one.

## The claim in Lean 4

```lean
import Mathlib

open MeasureTheory

abbrev Space := EuclideanSpace ℝ (Fin 3)

/-- `N` quantum particles: their masses, their potential energy, and a condition on their wave function. -/
structure Particles (N : ℕ) where
  mass : Fin N → ℝ
  potential : (Fin N → Space) → ℝ
  Allowed : ((Fin N → Space) → ℝ) → Prop

def Particles.IsState {N : ℕ} (S : Particles N) (ψ : (Fin N → Space) → ℝ) : Prop :=
  ContDiff ℝ (⊤ : ℕ∞) ψ ∧ HasCompactSupport ψ ∧ S.Allowed ψ ∧ ∫ x, ψ x ^ 2 = 1

noncomputable def kinetic {N : ℕ} (mass : Fin N → ℝ) (ψ : (Fin N → Space) → ℝ)
    (x : Fin N → Space) : ℝ :=
  ∑ i, ∑ k, fderiv ℝ ψ x (Pi.single i (EuclideanSpace.single k 1)) ^ 2 / (2 * mass i)

noncomputable def Particles.energy {N : ℕ} (S : Particles N) (ψ : (Fin N → Space) → ℝ) : ℝ :=
  ∫ x, (kinetic S.mass ψ x + S.potential x * ψ x ^ 2)

noncomputable def Particles.groundEnergy {N : ℕ} (S : Particles N) : ℝ :=
  sInf (S.energy '' {ψ | S.IsState ψ})

/-- The Pauli principle for electrons, of which the first `up` have spin up and the rest spin down. -/
def Pauli {N : ℕ} (up : ℕ) (ψ : (Fin N → Space) → ℝ) : Prop :=
  ∀ i j : Fin N, i ≠ j → (i.val < up ↔ j.val < up) → ∀ x, ψ (x ∘ Equiv.swap i j) = -ψ x

/-- The Coulomb energy of electrons at `x`, among nuclei given as (charge, position). -/
noncomputable def coulomb {N : ℕ} (nuclei : List (ℝ × Space)) (x : Fin N → Space) : ℝ :=
  ∑ i, ((∑ j ∈ Finset.Iio i, 1 / ‖x i - x j‖) - (nuclei.map fun n => n.1 / ‖x i - n.2‖).sum)

/-- The Coulomb repulsion of the nuclei, with each pair counted once. -/
noncomputable def nuclearRepulsion : List (ℝ × Space) → ℝ
  | [] => 0
  | n :: rest => (rest.map fun m => n.1 * m.1 / ‖n.2 - m.2‖).sum + nuclearRepulsion rest

/-- `N` electrons, `up` of them with spin up, among fixed nuclei. -/
noncomputable def molecule (N up : ℕ) (nuclei : List (ℝ × Space)) : Particles N where
  mass _ := 1
  potential x := coulomb nuclei x + nuclearRepulsion nuclei
  Allowed := Pauli up

/-- The same particles, with a further condition on their wave function. -/
def Particles.restrict {N : ℕ} (S : Particles N) (P : ((Fin N → Space) → ℝ) → Prop) : Particles N :=
  { S with Allowed := fun ψ => S.Allowed ψ ∧ P ψ }

/-- The same particles, with `V` added to their potential energy. -/
def Particles.perturb {N : ℕ} (S : Particles N) (V : (Fin N → Space) → ℝ) : Particles N :=
  { S with potential := fun x => S.potential x + V x }

/-- The energy levels, by the min-max principle. They are counted from 0, with multiplicity. -/
noncomputable def Particles.level {N : ℕ} (S : Particles N) (k : ℕ) : ℝ :=
  sInf {E | ∃ ψ : Fin (k + 1) → (Fin N → Space) → ℝ, ∀ c : Fin (k + 1) → ℝ, ∑ a, c a ^ 2 = 1 →
    S.IsState (∑ a, c a • ψ a) ∧ S.energy (∑ a, c a • ψ a) ≤ E}

noncomputable def mean {N : ℕ} (f ψ : (Fin N → Space) → ℝ) : ℝ :=
  ∫ x, f x * ψ x ^ 2

/-- The value of `A` in the ground state, or its least value if there are several: the lower limit of
`A ψ` as the energy of `ψ` tends to the lowest. -/
noncomputable def Particles.groundValue {N : ℕ} (S : Particles N) (A : ((Fin N → Space) → ℝ) → ℝ) : ℝ :=
  sSup {a | ∃ ε > 0, ∀ ψ, S.IsState ψ → S.energy ψ ≤ S.groundEnergy + ε → a ≤ A ψ}

noncomputable def nuclei : List (ℝ × Space) :=
  [(7, !₂[-3.611, -3.326, 0]), (6, !₂[-2.334, -1.131, 0]), (7, !₂[-3.636, 1.031, 0]),
   (6, !₂[-2.395, 3.203, 0]), (7, !₂[0.068, 3.586, 0]), (6, !₂[1.378, 1.436, 0]),
   (7, !₂[3.929, 1.074, 0]), (6, !₂[4.293, -1.485, 0]), (7, !₂[2.214, -2.778, 0]),
   (6, !₂[0.321, -1.002, 0]), (1, !₂[-5.507, -3.291, 0]), (1, !₂[-2.652, -4.961, 0]),
   (1, !₂[-3.561, 4.883, 0]), (1, !₂[5.252, 2.438, 0]), (1, !₂[6.143, -2.312, 0])]

noncomputable def quantity : ℝ :=
  (molecule 70 35 nuclei).groundEnergy

def Claim (bound : ℝ) : Prop :=
  bound ≤ quantity
```

## Numerical facts

These assertions were checked in ball arithmetic. The proof assumes them, as the proposition `Facts` about exact real numbers, with their definitions in the namespace `Numerics`. A body of `...` stands for an array in the certificate.

```python
# Left out here: 88 repetitive lines, which define qm_gauss_derivative, qm_gauss_coefficient, qm_boys_down, qm_hermite_coulomb, qm_expansion, qm_product, qm_overlap, qm_slopes, qm_triple, qm_cell, qm_below_gaussian, qm_below_shell and more.

def nZ(a: Nat) -> Real:
    return real(7) if a == 0 else real(6) if a == 1 else real(7) if a == 2 else real(6) if a == 3 else real(7) if a == 4 else real(6) if a == 5 else real(7) if a == 6 else real(6) if a == 7 else real(7) if a == 8 else real(6) if a == 9 else real(1) if a == 10 else real(1) if a == 11 else real(1) if a == 12 else real(1) if a == 13 else real(1) if a == 14 else real(0)
def xtra(a: Nat, k: Nat) -> Real: ...
@table(80, 3)
def nX(a: Nat, k: Nat) -> Real:
    return xtra(a, k) if 15 < a else (real(-3.611) if a == 0 else real(-2.334) if a == 1 else real(-3.636) if a == 2 else real(-2.395) if a == 3 else real(0.068) if a == 4 else real(1.378) if a == 5 else real(3.929) if a == 6 else real(4.293) if a == 7 else real(2.214) if a == 8 else real(0.321) if a == 9 else real(-5.507) if a == 10 else real(-2.652) if a == 11 else real(-3.561) if a == 12 else real(5.252) if a == 13 else real(6.143) if a == 14 else real(0)) if k == 0 else (real(-3.326) if a == 0 else real(-1.131) if a == 1 else real(1.031) if a == 2 else real(3.203) if a == 3 else real(3.586) if a == 4 else real(1.436) if a == 5 else real(1.074) if a == 6 else real(-1.485) if a == 7 else real(-2.778) if a == 8 else real(-1.002) if a == 9 else real(-3.291) if a == 10 else real(-4.961) if a == 11 else real(4.883) if a == 12 else real(2.438) if a == 13 else real(-2.312) if a == 14 else real(0)) if k == 1 else real(0)
@table(80, 80, 3)
def dX(a: Nat, b: Nat, k: Nat) -> Real:
    return 0 if a == b else nX(a, k) - nX(b, k)
@table(80, 80)
def dS(a: Nat, b: Nat) -> Real:
    return dX(a, b, 0)**2 + dX(a, b, 1)**2 + dX(a, b, 2)**2
Enn = sum(nZ(a) * nZ(b) / sqrt(sum((nX(a, k) - nX(b, k))**2 for k in range(3))) for a in range(15) for b in range(a))
def dig(l: Nat, k: Nat) -> Nat:
    return l % 8 if k == 0 else l // 8 % 8 if k == 1 else l // 64
def pos(x: Real) -> Real:
    return max(x, 1 / 1024)
def ex1(i: Nat, h: Real, u: Real) -> Real:
    return u if i == 1 else u * u + h if i == 2 else u * (u * u + 3 * h) if i == 3 else qm_expansion(i, 0, 0, h, u, 0)
def pref(a: Real, A: Nat, b: Real, B: Nat, c: Real, C: Nat) -> Real:
    q = 1 / (a + b + c)
    return exp(-(a * (b * dS(A, B) + c * dS(A, C)) + b * c * dS(B, C)) * q) * sqrt(pi * q)**3
def tri2(pf: Real, a: Real, A: Nat, l: Nat, b: Real, B: Nat, m: Nat, c: Real, C: Nat) -> Real:
    q = 1 / (a + b + c)
    def E(k: Nat) -> Real:
        return 1 if dig(l, k) + dig(m, k) == 0 else ex1(dig(l, k), q / 2, (b * dX(B, A, k) + c * dX(C, A, k)) * q) if dig(m, k) == 0 else ex1(dig(m, k), q / 2, (a * dX(A, B, k) + c * dX(C, B, k)) * q) if dig(l, k) == 0 else qm_expansion(dig(l, k), dig(m, k), 0, q / 2, (b * dX(B, A, k) + c * dX(C, A, k)) * q, (a * dX(A, B, k) + c * dX(C, B, k)) * q)
    z = E(2)
    return 0 if z == 0 else pf * E(0) * E(1) * z
def tri(a: Real, A: Nat, l: Nat, b: Real, B: Nat, m: Nat, c: Real, C: Nat) -> Real:
    return tri2(pref(a, A, b, B, c, C), a, A, l, b, B, m, c, C)
def kine(a: Real, A: Nat, l: Nat, b: Real, B: Nat, m: Nat) -> Real:
    return sum(prod(qm_slopes(a, nX(A, j), dig(l, j), b, nX(B, j), dig(m, j)) if j == k else qm_overlap(a, nX(A, j), dig(l, j), b, nX(B, j), dig(m, j)) for j in range(3)) / 2 for k in range(3))
def coul(a: Real, A: Nat, l: Nat, b: Real, B: Nat, m: Nat) -> Real:
    def E(e: Real, i: Nat, t: Nat) -> Real:
        return qm_expansion(i, 0, t, 1 / (2 * e), 0, 0)
    def ff(t: Nat, u: Nat, v: Nat, x: Nat, y: Nat, z: Nat) -> Real:
        c = E(a, dig(l, 0), t) * E(a, dig(l, 1), u) * E(a, dig(l, 2), v) * E(b, dig(m, 0), x) * E(b, dig(m, 1), y) * E(b, dig(m, 2), z)
        return 0 if c == 0 else c * (-1)**(x + y + z) * qm_hermite_coulomb(a * b / (a + b), t + x, u + y, v + z, dX(A, B, 0), dX(A, B, 1), dX(A, B, 2))
    return 2 * pi**2 * sqrt(pi / (a + b)) / (a * b) * sum(ff(t, u, v, x, y, z) for t in range(dig(l, 0) + 1) for u in range(dig(l, 1) + 1) for v in range(dig(l, 2) + 1) for x in range(dig(m, 0) + 1) for y in range(dig(m, 1) + 1) for z in range(dig(m, 2) + 1))
@table(1802, 15, 2)
def cell(i: Nat, a: Nat, k: Nat) -> Real:
    return max(0, max(0 if i == 0 else (real(i) - 901) / 128 - nX(a, k), 0 if i == 1801 else nX(a, k) - (real(i) - 900) / 128))**2
@table(1401)
def mesh(i: Nat) -> Real:
    return 0 if i == 0 or i == 1400 else exp(real(i) / 40 - 19)
def aty(a: Nat) -> Nat:
    return a % 2 if a < 10 else 2

def M_n() -> Nat: ...
def M_n1() -> Nat: ...
def M_k() -> Nat: ...
def M_J() -> Nat: ...
def M_nr() -> Nat: ...
def M_ms() -> Nat: ...
def M_tau() -> Real: ...
def M_eta() -> Real: ...
def M_beta() -> Real: ...
def M_e() -> Real: ...
def M_ex0(p: Nat) -> Real: ...
def M_cn(p: Nat) -> Nat: ...
def M_pw(p: Nat) -> Nat: ...
def M_wa0(j: Nat) -> Real: ...
def M_wc(j: Nat) -> Real: ...
def M_wn(j: Nat) -> Nat: ...
def M_off(j: Nat) -> Nat: ...
def M_sz(j: Nat) -> Nat: ...
def M_wl(r: Nat) -> Nat: ...
def M_ix(r: Nat) -> Nat: ...
def M_X(r: Nat, m: Nat) -> Real: ...
def M_kp(i: Nat) -> Nat: ...
def M_C(i: Nat, p: Nat) -> Real: ...
def M_L(i: Nat, p: Nat) -> Real: ...
def M_La(i: Nat, l: Nat) -> Real: ...
@table(M_n(), M_k())
def M_LT(p: Nat, i: Nat) -> Real:
    return M_L(i, p)
@table(M_k(), M_n())
def M_Lm(i: Nat, p: Nat) -> Real:
    return sum(M_La(i, l) * M_LT(p, l) for l in range(M_k()))
@table(M_n())
def M_ex(p: Nat) -> Real:
    return pos(M_ex0(p))
@table(M_J())
def M_wa(j: Nat) -> Real:
    return pos(M_wa0(j))
def M_tri(p: Nat, q: Nat, c: Real, C: Nat) -> Real:
    return tri(M_ex(p), M_cn(p), M_pw(p), M_ex(q), M_cn(q), M_pw(q), c, C)
assert 0 < M_eta() and 0 < M_beta() and M_n1() <= M_n()
assert all(0 <= M_wc(j) and all(M_wl(M_off(j) + r) == j and M_ix(M_off(j) + r) < M_n() and M_wa(j) < 2 * M_ex(M_ix(M_off(j) + r)) for r in range(M_sz(j))) for j in range(M_J()))
@table(M_n(), M_n())
def M_S(p: Nat, q: Nat) -> Real:
    return M_tri(p, q, 0, 0)
@table(M_n1(), M_n1())
def M_T0(p: Nat, q: Nat) -> Real:
    return kine(M_ex(p), M_cn(p), M_pw(p), M_ex(q), M_cn(q), M_pw(q)) if q <= p else 0
def M_ns() -> Nat: ...
def M_sid(p: Nat) -> Nat: ...
def M_rep(s: Nat) -> Nat: ...
@table(M_ns(), M_ns(), M_J())
def M_PF(s: Nat, u: Nat, j: Nat) -> Real:
    return pref(M_ex(M_rep(s)), M_cn(M_rep(s)), M_ex(M_rep(u)), M_cn(M_rep(u)), M_wa(j), M_wn(j))
def M_PW(p: Nat, q: Nat, s: Nat, u: Nat) -> Real:
    return sum(M_wc(j) * tri2(M_PF(s, u, j), M_ex(p), M_cn(p), M_pw(p), M_ex(q), M_cn(q), M_pw(q), M_wa(j), M_wn(j)) for j in range(M_J())) if M_ex(M_rep(s)) == M_ex(p) and M_cn(M_rep(s)) == M_cn(p) and M_ex(M_rep(u)) == M_ex(q) and M_cn(M_rep(u)) == M_cn(q) else sum(M_wc(j) * M_tri(p, q, M_wa(j), M_wn(j)) for j in range(M_J()))
@table(M_n1(), M_n1())
def M_W0(p: Nat, q: Nat) -> Real:
    return M_PW(p, q, M_sid(p), M_sid(q)) if q <= p else 0
@table(M_n(), M_n())
def M_D0(p: Nat, q: Nat) -> Real:
    return coul(M_ex(p), M_cn(p), M_pw(p), M_ex(q), M_cn(q), M_pw(q)) if q <= p else 0
@table(M_n(), M_n())
def M_D(p: Nat, q: Nat) -> Real:
    return M_D0(p, q) if q <= p else M_D0(q, p)
def M_T(p: Nat, q: Nat) -> Real:
    return M_T0(p, q) if q <= p else M_T0(q, p)
def M_W(p: Nat, q: Nat) -> Real:
    return M_W0(p, q) if q <= p else M_W0(q, p)
# The energy form, less the part of the error that is a form in the trial functions.
def M_zz(z: Real, p: Nat, q: Nat) -> Real:
    return z * (M_tau() * M_T(p, q) - M_W(p, q) - M_e() * M_S(p, q)) - (M_tau()**2 / M_eta() * M_T(p, q) + M_W(p, q) / M_beta())
@table(M_n1(), M_n1())
def M_H(p: Nat, q: Nat) -> Real:
    return M_zz(1, p, q)
@table(M_k(), M_n1() // 32 + 1)
def M_zC(i: Nat, b: Nat) -> Nat:
    return 0 if sum(abs(M_C(i, 32 * b + z)) for z in range(min(32, M_n1() - 32 * b))) == 0 else 1
@table(M_n1(), M_n1() // 32 + 1)
def M_zH(i: Nat, b: Nat) -> Nat:
    return 0 if sum(abs(M_H(i, 32 * b + z)) for z in range(min(32, M_n1() - 32 * b))) == 0 else 1
@table(M_n(), M_n1() // 32 + 1)
def M_zS(i: Nat, b: Nat) -> Nat:
    return 0 if sum(abs(M_S(i, 32 * b + z)) for z in range(min(32, M_n1() - 32 * b))) == 0 else 1
@table(M_k(), M_n1())
def M_HC(i: Nat, p: Nat) -> Real:
    return sum(0 if M_zC(i, b) == 0 or M_zH(p, b) == 0 else sum(M_C(i, 32 * b + z) * M_H(p, 32 * b + z) for z in range(min(32, M_n1() - 32 * b))) for b in range(M_n1() // 32 + 1))
@table(M_k(), M_n())
def M_SC(i: Nat, p: Nat) -> Real:
    return sum(0 if M_zC(i, b) == 0 or M_zS(p, b) == 0 else sum(M_C(i, 32 * b + z) * M_S(p, 32 * b + z) for z in range(min(32, M_n1() - 32 * b))) for b in range(M_n1() // 32 + 1))
@table(M_k(), M_nr())
def M_t(i: Nat, r: Nat) -> Real:
    o = M_off(M_wl(r))
    return 0 if M_kp(i) != M_pw(M_ix(r)) // 64 % 2 else sum(M_X(r, m) * M_SC(i, M_ix(o + m)) for m in range(r + 1 - o))
@table(M_k(), M_nr())
def M_y(i: Nat, r: Nat) -> Real:
    o = M_off(M_wl(r))
    return 0 if M_kp(i) != M_pw(M_ix(r)) // 64 % 2 else sum(M_X(r + m, r - o) * M_t(i, r + m) for m in range(o + M_sz(M_wl(r)) - r))
@table(M_nr(), M_ms())
def M_G(r: Nat, m: Nat) -> Real:
    return M_tri(M_ix(r), M_ix(M_off(M_wl(r)) + m), -M_wa(M_wl(r)), M_wn(M_wl(r))) if m < M_sz(M_wl(r)) else 0
@table(M_k(), M_J(), M_ms() // 32 + 1)
def M_zy(i: Nat, j: Nat, b: Nat) -> Nat:
    return 0 if sum(abs(M_y(i, M_off(j) + (32 * b + z))) for z in range(min(32, M_sz(j) - 32 * b))) == 0 else 1
@table(M_nr(), M_ms() // 32 + 1)
def M_zG(i: Nat, b: Nat) -> Nat:
    return 0 if sum(abs(M_G(i, 32 * b + z)) for z in range(min(32, M_sz(M_wl(i)) - 32 * b))) == 0 else 1
@table(M_k(), M_nr())
def M_Gy(i: Nat, r: Nat) -> Real:
    return sum(0 if M_zy(i, M_wl(r), b) == 0 or M_zG(r, b) == 0 else sum(M_y(i, M_off(M_wl(r)) + (32 * b + z)) * M_G(r, 32 * b + z) for z in range(min(32, M_sz(M_wl(r)) - 32 * b))) for b in range(M_sz(M_wl(r)) // 32 + 1)) - 2 * M_SC(i, M_ix(r))
@table(M_n(), M_J())
def M_use(p: Nat, j: Nat) -> Nat:
    return sum(1 if M_ix(M_off(j) + r) == p else 0 for r in range(M_sz(j)))
@table(M_k(), M_n())
def M_s(i: Nat, p: Nat) -> Real:
    return sum(0 if M_use(p, j) == 0 else M_wc(j) * sum(M_y(i, M_off(j) + r) if M_ix(M_off(j) + r) == p else 0 for r in range(M_sz(j))) for j in range(M_J())) + M_e() * (M_C(i, p) if p < M_n1() else 0) + M_Lm(i, p)
@table(M_k(), M_n() // 32 + 1)
def M_zs(i: Nat, b: Nat) -> Nat:
    return 0 if sum(abs(M_s(i, 32 * b + z)) for z in range(min(32, M_n() - 32 * b))) == 0 else 1
@table(M_n(), M_n() // 32 + 1)
def M_zD(i: Nat, b: Nat) -> Nat:
    return 0 if sum(abs(M_D(i, 32 * b + z)) for z in range(min(32, M_n() - 32 * b))) == 0 else 1
@table(M_k(), M_n())
def M_Ds(i: Nat, p: Nat) -> Real:
    return sum(0 if M_zs(i, b) == 0 or M_zD(p, b) == 0 else sum(M_s(i, 32 * b + z) * M_D(p, 32 * b + z) for z in range(min(32, M_n() - 32 * b))) for b in range(M_n() // 32 + 1)) / (2 * pi) - 2 * M_tau() * M_SC(i, p)
@table(M_k(), M_n1() // 32 + 1)
def M_zHC(i: Nat, b: Nat) -> Nat:
    return 0 if sum(abs(M_HC(i, 32 * b + z)) for z in range(min(32, M_n1() - 32 * b))) == 0 else 1
@table(M_k(), M_n() // 32 + 1)
def M_zDs(i: Nat, b: Nat) -> Nat:
    return 0 if sum(abs(M_Ds(i, 32 * b + z)) for z in range(min(32, M_n() - 32 * b))) == 0 else 1
@table(M_k(), M_J(), M_ms() // 32 + 1)
def M_zGy(i: Nat, j: Nat, b: Nat) -> Nat:
    return 0 if sum(abs(M_Gy(i, M_off(j) + (32 * b + z))) for z in range(min(32, M_sz(j) - 32 * b))) == 0 else 1
@table(M_k(), M_k())
def M_K(i: Nat, l: Nat) -> Real:
    return sum(0 if M_zC(i, b) == 0 or M_zHC(l, b) == 0 else sum(M_C(i, 32 * b + z) * M_HC(l, 32 * b + z) for z in range(min(32, M_n1() - 32 * b))) for b in range(M_n1() // 32 + 1)) - sum(0 if M_zs(i, b) == 0 or M_zDs(l, b) == 0 else sum(M_s(i, 32 * b + z) * M_Ds(l, 32 * b + z) for z in range(min(32, M_n() - 32 * b))) for b in range(M_n() // 32 + 1)) / M_eta() - sum(M_wc(j) * sum(0 if M_zy(i, j, b) == 0 or M_zGy(l, j, b) == 0 else sum(M_y(i, M_off(j) + (32 * b + z)) * M_Gy(l, M_off(j) + (32 * b + z)) for z in range(min(32, M_sz(j) - 32 * b))) for b in range(M_sz(j) // 32 + 1)) for j in range(M_J())) / M_beta()

def om(a: Nat) -> Real: ...
def kw(a: Nat) -> Real: ...
def af(a: Nat) -> Real: ...
def dl(a: Nat) -> Real: ...
def fo(a: Nat) -> Nat: ...
def fk(a: Nat) -> Nat: ...
def fi(a: Nat, p: Nat) -> Nat: ...
def awc(a: Nat, j: Nat) -> Real:
    return M_wc(j) if M_wn(j) == a else 0
assert all(0 <= om(a) and 0 < af(a) and 0 <= kw(a) for a in range(15))
assert all(M_wn(j) < 15 for j in range(M_J()))
assert all(sum(kw(a) * exp(-(2 * af(a)) * (cell(i, a, 0) + cell(j, a, 1))) for a in range(15)) <= M_tau() - M_eta() for i in range(1802) for j in range(1802))
assert sum(dl(a) for a in range(15)) <= -M_e()

def N_n() -> Nat: ...
def N_n1() -> Nat: ...
def N_k() -> Nat: ...
def N_J() -> Nat: ...
def N_nr() -> Nat: ...
def N_ms() -> Nat: ...
def N_tau() -> Real: ...
def N_eta() -> Real: ...
def N_beta() -> Real: ...
def N_e() -> Real: ...
def N_ex0(p: Nat) -> Real: ...
def N_cn(p: Nat) -> Nat: ...
def N_pw(p: Nat) -> Nat: ...
def N_wa0(j: Nat) -> Real: ...
def N_wc(j: Nat) -> Real: ...
def N_wn(j: Nat) -> Nat: ...
def N_off(j: Nat) -> Nat: ...
def N_sz(j: Nat) -> Nat: ...
def N_wl(r: Nat) -> Nat: ...
def N_ix(r: Nat) -> Nat: ...
def N_X(r: Nat, m: Nat) -> Real: ...
def N_kp(i: Nat) -> Nat: ...
def N_C(i: Nat, p: Nat) -> Real: ...
def N_Lm(i: Nat, p: Nat) -> Real: ...
@table(N_n())
def N_ex(p: Nat) -> Real:
    return pos(N_ex0(p))
@table(N_J())
def N_wa(j: Nat) -> Real:
    return pos(N_wa0(j))
def N_tri(p: Nat, q: Nat, c: Real, C: Nat) -> Real:
    return tri(N_ex(p), N_cn(p), N_pw(p), N_ex(q), N_cn(q), N_pw(q), c, C)
assert 0 < N_eta() and 0 < N_beta() and N_n1() <= N_n()
assert all(0 <= N_wc(j) and all(N_wl(N_off(j) + r) == j and N_ix(N_off(j) + r) < N_n() and N_wa(j) < 2 * N_ex(N_ix(N_off(j) + r)) for r in range(N_sz(j))) for j in range(N_J()))
@table(N_n(), N_n())
def N_S(p: Nat, q: Nat) -> Real:
    return N_tri(p, q, 0, 0)
@table(N_n1(), N_n1())
def N_T0(p: Nat, q: Nat) -> Real:
    return kine(N_ex(p), N_cn(p), N_pw(p), N_ex(q), N_cn(q), N_pw(q)) if q <= p else 0
def N_ns() -> Nat: ...
def N_sid(p: Nat) -> Nat: ...
def N_rep(s: Nat) -> Nat: ...
@table(N_ns(), N_ns(), N_J())
def N_PF(s: Nat, u: Nat, j: Nat) -> Real:
    return pref(N_ex(N_rep(s)), N_cn(N_rep(s)), N_ex(N_rep(u)), N_cn(N_rep(u)), N_wa(j), N_wn(j))
def N_PW(p: Nat, q: Nat, s: Nat, u: Nat) -> Real:
    return sum(N_wc(j) * tri2(N_PF(s, u, j), N_ex(p), N_cn(p), N_pw(p), N_ex(q), N_cn(q), N_pw(q), N_wa(j), N_wn(j)) for j in range(N_J())) if N_ex(N_rep(s)) == N_ex(p) and N_cn(N_rep(s)) == N_cn(p) and N_ex(N_rep(u)) == N_ex(q) and N_cn(N_rep(u)) == N_cn(q) else sum(N_wc(j) * N_tri(p, q, N_wa(j), N_wn(j)) for j in range(N_J()))
@table(N_n1(), N_n1())
def N_W0(p: Nat, q: Nat) -> Real:
    return N_PW(p, q, N_sid(p), N_sid(q)) if q <= p else 0
@table(N_n(), N_n())
def N_D0(p: Nat, q: Nat) -> Real:
    return coul(N_ex(p), N_cn(p), N_pw(p), N_ex(q), N_cn(q), N_pw(q)) if q <= p else 0
@table(N_n(), N_n())
def N_D(p: Nat, q: Nat) -> Real:
    return N_D0(p, q) if q <= p else N_D0(q, p)
def N_T(p: Nat, q: Nat) -> Real:
    return N_T0(p, q) if q <= p else N_T0(q, p)
def N_W(p: Nat, q: Nat) -> Real:
    return N_W0(p, q) if q <= p else N_W0(q, p)
# The energy form, less the part of the error that is a form in the trial functions.
def N_zz(z: Real, p: Nat, q: Nat) -> Real:
    return z * (N_tau() * N_T(p, q) - N_W(p, q) - N_e() * N_S(p, q)) - (N_tau()**2 / N_eta() * N_T(p, q) + N_W(p, q) / N_beta())
@table(N_n1(), N_n1())
def N_H(p: Nat, q: Nat) -> Real:
    return N_zz(0, p, q)
@table(N_k(), N_n1() // 32 + 1)
def N_zC(i: Nat, b: Nat) -> Nat:
    return 0 if sum(abs(N_C(i, 32 * b + z)) for z in range(min(32, N_n1() - 32 * b))) == 0 else 1
@table(N_n1(), N_n1() // 32 + 1)
def N_zH(i: Nat, b: Nat) -> Nat:
    return 0 if sum(abs(N_H(i, 32 * b + z)) for z in range(min(32, N_n1() - 32 * b))) == 0 else 1
@table(N_n(), N_n1() // 32 + 1)
def N_zS(i: Nat, b: Nat) -> Nat:
    return 0 if sum(abs(N_S(i, 32 * b + z)) for z in range(min(32, N_n1() - 32 * b))) == 0 else 1
@table(N_k(), N_n1())
def N_HC(i: Nat, p: Nat) -> Real:
    return sum(0 if N_zC(i, b) == 0 or N_zH(p, b) == 0 else sum(N_C(i, 32 * b + z) * N_H(p, 32 * b + z) for z in range(min(32, N_n1() - 32 * b))) for b in range(N_n1() // 32 + 1))
@table(N_k(), N_n())
def N_SC(i: Nat, p: Nat) -> Real:
    return sum(0 if N_zC(i, b) == 0 or N_zS(p, b) == 0 else sum(N_C(i, 32 * b + z) * N_S(p, 32 * b + z) for z in range(min(32, N_n1() - 32 * b))) for b in range(N_n1() // 32 + 1))
@table(N_k(), N_nr())
def N_t(i: Nat, r: Nat) -> Real:
    o = N_off(N_wl(r))
    return 0 if N_kp(i) != N_pw(N_ix(r)) // 64 % 2 else sum(N_X(r, m) * N_SC(i, N_ix(o + m)) for m in range(r + 1 - o))
@table(N_k(), N_nr())
def N_y(i: Nat, r: Nat) -> Real:
    o = N_off(N_wl(r))
    return 0 if N_kp(i) != N_pw(N_ix(r)) // 64 % 2 else sum(N_X(r + m, r - o) * N_t(i, r + m) for m in range(o + N_sz(N_wl(r)) - r))
@table(N_nr(), N_ms())
def N_G(r: Nat, m: Nat) -> Real:
    return N_tri(N_ix(r), N_ix(N_off(N_wl(r)) + m), -N_wa(N_wl(r)), N_wn(N_wl(r))) if m < N_sz(N_wl(r)) else 0
@table(N_k(), N_J(), N_ms() // 32 + 1)
def N_zy(i: Nat, j: Nat, b: Nat) -> Nat:
    return 0 if sum(abs(N_y(i, N_off(j) + (32 * b + z))) for z in range(min(32, N_sz(j) - 32 * b))) == 0 else 1
@table(N_nr(), N_ms() // 32 + 1)
def N_zG(i: Nat, b: Nat) -> Nat:
    return 0 if sum(abs(N_G(i, 32 * b + z)) for z in range(min(32, N_sz(N_wl(i)) - 32 * b))) == 0 else 1
@table(N_k(), N_nr())
def N_Gy(i: Nat, r: Nat) -> Real:
    return sum(0 if N_zy(i, N_wl(r), b) == 0 or N_zG(r, b) == 0 else sum(N_y(i, N_off(N_wl(r)) + (32 * b + z)) * N_G(r, 32 * b + z) for z in range(min(32, N_sz(N_wl(r)) - 32 * b))) for b in range(N_sz(N_wl(r)) // 32 + 1)) - 2 * N_SC(i, N_ix(r))
@table(N_n(), N_J())
def N_use(p: Nat, j: Nat) -> Nat:
    return sum(1 if N_ix(N_off(j) + r) == p else 0 for r in range(N_sz(j)))
@table(N_k(), N_n())
def N_s(i: Nat, p: Nat) -> Real:
    return sum(0 if N_use(p, j) == 0 else N_wc(j) * sum(N_y(i, N_off(j) + r) if N_ix(N_off(j) + r) == p else 0 for r in range(N_sz(j))) for j in range(N_J())) + N_e() * (N_C(i, p) if p < N_n1() else 0) + N_Lm(i, p)
@table(N_k(), N_n() // 32 + 1)
def N_zs(i: Nat, b: Nat) -> Nat:
    return 0 if sum(abs(N_s(i, 32 * b + z)) for z in range(min(32, N_n() - 32 * b))) == 0 else 1
@table(N_n(), N_n() // 32 + 1)
def N_zD(i: Nat, b: Nat) -> Nat:
    return 0 if sum(abs(N_D(i, 32 * b + z)) for z in range(min(32, N_n() - 32 * b))) == 0 else 1
@table(N_k(), N_n())
def N_Ds(i: Nat, p: Nat) -> Real:
    return sum(0 if N_zs(i, b) == 0 or N_zD(p, b) == 0 else sum(N_s(i, 32 * b + z) * N_D(p, 32 * b + z) for z in range(min(32, N_n() - 32 * b))) for b in range(N_n() // 32 + 1)) / (2 * pi) - 2 * N_tau() * N_SC(i, p)
@table(N_k(), N_n1() // 32 + 1)
def N_zHC(i: Nat, b: Nat) -> Nat:
    return 0 if sum(abs(N_HC(i, 32 * b + z)) for z in range(min(32, N_n1() - 32 * b))) == 0 else 1
@table(N_k(), N_n() // 32 + 1)
def N_zDs(i: Nat, b: Nat) -> Nat:
    return 0 if sum(abs(N_Ds(i, 32 * b + z)) for z in range(min(32, N_n() - 32 * b))) == 0 else 1
@table(N_k(), N_J(), N_ms() // 32 + 1)
def N_zGy(i: Nat, j: Nat, b: Nat) -> Nat:
    return 0 if sum(abs(N_Gy(i, N_off(j) + (32 * b + z))) for z in range(min(32, N_sz(j) - 32 * b))) == 0 else 1
@table(N_k(), N_k())
def N_K(i: Nat, l: Nat) -> Real:
    return sum(0 if N_zC(i, b) == 0 or N_zHC(l, b) == 0 else sum(N_C(i, 32 * b + z) * N_HC(l, 32 * b + z) for z in range(min(32, N_n1() - 32 * b))) for b in range(N_n1() // 32 + 1)) - sum(0 if N_zs(i, b) == 0 or N_zDs(l, b) == 0 else sum(N_s(i, 32 * b + z) * N_Ds(l, 32 * b + z) for z in range(min(32, N_n() - 32 * b))) for b in range(N_n() // 32 + 1)) / N_eta() - sum(N_wc(j) * sum(0 if N_zy(i, j, b) == 0 or N_zGy(l, j, b) == 0 else sum(N_y(i, N_off(j) + (32 * b + z)) * N_Gy(l, N_off(j) + (32 * b + z)) for z in range(min(32, N_sz(j) - 32 * b))) for b in range(N_sz(j) // 32 + 1)) for j in range(N_J())) / N_beta()

def N_ka() -> Real: ...
@table(N_k(), N_n1())
def N_BC(i: Nat, p: Nat) -> Real:
    return sum(N_C(i, q) * (N_T(p, q) - N_W(p, q) - N_e() * N_S(p, q)) for q in range(N_n1()))
def N_R1(r: Real, R: Real, k: Nat) -> Real:
    return qm_below_poles(0, N_ka() * (real(4) + 1), 5, r, R, k) + sum(qm_below_gaussian(-N_wc(j), N_wa(j), 5, r, R, k) for j in range(N_J()))
def N_R2(a: Nat, r: Real, R: Real, k: Nat) -> Real:
    return qm_below_shell(om(a) * (1 + N_eta()) * 2 * af(a)**2, 2 * af(a), 5, r, R, k) + qm_below_gaussian(om(a) * (N_e() - (1 + N_eta()) * 3 * af(a)), 2 * af(a), 5, r, R, k) + sum(qm_below_gaussian(om(a) * (1 - N_beta()) * N_wc(j), N_wa(j) + 2 * af(a), 5, r, R, k) for j in range(N_J())) + sum(qm_below_gaussian(-(1 + M_beta()) * awc(a, j), M_wa(j), 5, r, R, k) for j in range(M_J()))
assert N_tau() == 1 and 0 < N_ka() and N_k() == 30 and all(N_wn(j) == 15 for j in range(N_J())) and all(N_cn(p) == 15 for p in range(N_n()))
assert psd(N_k(), lambda i, l: -sum(N_C(i, p) * N_BC(l, p) for p in range(N_n1())) - (real(1) if i == l else 0))
assert psd(N_k(), lambda i, l: N_K(i, l) + (0.1 if i == l else 0))
assert all(N_e() + N_ka()**2 / 2 <= N_R1(mesh(i), mesh(i + 1), 0) + sum(min(0, N_R1(mesh(i), mesh(i + 1), k + 1)) for k in range(5)) for i in range(1400))
assert all(aty(a) != 0 or (fk(a) == N_k() and om(a) * (1 + N_eta()) <= kw(a)
    and all(fi(a, p) < M_n() and (sum(abs(N_Lm(i, p)) for i in range(N_k())) == 0 or (M_ex(fi(a, p)) == N_ex(p) + af(a) and M_cn(fi(a, p)) == a and M_pw(fi(a, p)) == N_pw(p))) for p in range(N_n()))
    and all(M_L(fo(a) + i, q) == sum(N_Lm(i, p) if fi(a, p) == q else 0 for p in range(N_n())) for i in range(N_k()) for q in range(M_n()))
    and all(-dl(a) <= N_R2(a, mesh(i), mesh(i + 1), 0) + sum(min(0, N_R2(a, mesh(i), mesh(i + 1), k + 1)) for k in range(5)) for i in range(1400))) for a in range(15))

def C_n() -> Nat: ...
def C_n1() -> Nat: ...
def C_k() -> Nat: ...
def C_J() -> Nat: ...
def C_nr() -> Nat: ...
def C_ms() -> Nat: ...
def C_tau() -> Real: ...
def C_eta() -> Real: ...
def C_beta() -> Real: ...
def C_e() -> Real: ...
def C_ex0(p: Nat) -> Real: ...
def C_cn(p: Nat) -> Nat: ...
def C_pw(p: Nat) -> Nat: ...
def C_wa0(j: Nat) -> Real: ...
def C_wc(j: Nat) -> Real: ...
def C_wn(j: Nat) -> Nat: ...
def C_off(j: Nat) -> Nat: ...
def C_sz(j: Nat) -> Nat: ...
def C_wl(r: Nat) -> Nat: ...
def C_ix(r: Nat) -> Nat: ...
def C_X(r: Nat, m: Nat) -> Real: ...
def C_kp(i: Nat) -> Nat: ...
def C_C(i: Nat, p: Nat) -> Real: ...
def C_Lm(i: Nat, p: Nat) -> Real: ...
@table(C_n())
def C_ex(p: Nat) -> Real:
    return pos(C_ex0(p))
@table(C_J())
def C_wa(j: Nat) -> Real:
    return pos(C_wa0(j))
def C_tri(p: Nat, q: Nat, c: Real, C: Nat) -> Real:
    return tri(C_ex(p), C_cn(p), C_pw(p), C_ex(q), C_cn(q), C_pw(q), c, C)
assert 0 < C_eta() and 0 < C_beta() and C_n1() <= C_n()
assert all(0 <= C_wc(j) and all(C_wl(C_off(j) + r) == j and C_ix(C_off(j) + r) < C_n() and C_wa(j) < 2 * C_ex(C_ix(C_off(j) + r)) for r in range(C_sz(j))) for j in range(C_J()))
@table(C_n(), C_n())
def C_S(p: Nat, q: Nat) -> Real:
    return C_tri(p, q, 0, 0)
@table(C_n1(), C_n1())
def C_T0(p: Nat, q: Nat) -> Real:
    return kine(C_ex(p), C_cn(p), C_pw(p), C_ex(q), C_cn(q), C_pw(q)) if q <= p else 0
def C_ns() -> Nat: ...
def C_sid(p: Nat) -> Nat: ...
def C_rep(s: Nat) -> Nat: ...
@table(C_ns(), C_ns(), C_J())
def C_PF(s: Nat, u: Nat, j: Nat) -> Real:
    return pref(C_ex(C_rep(s)), C_cn(C_rep(s)), C_ex(C_rep(u)), C_cn(C_rep(u)), C_wa(j), C_wn(j))
def C_PW(p: Nat, q: Nat, s: Nat, u: Nat) -> Real:
    return sum(C_wc(j) * tri2(C_PF(s, u, j), C_ex(p), C_cn(p), C_pw(p), C_ex(q), C_cn(q), C_pw(q), C_wa(j), C_wn(j)) for j in range(C_J())) if C_ex(C_rep(s)) == C_ex(p) and C_cn(C_rep(s)) == C_cn(p) and C_ex(C_rep(u)) == C_ex(q) and C_cn(C_rep(u)) == C_cn(q) else sum(C_wc(j) * C_tri(p, q, C_wa(j), C_wn(j)) for j in range(C_J()))
@table(C_n1(), C_n1())
def C_W0(p: Nat, q: Nat) -> Real:
    return C_PW(p, q, C_sid(p), C_sid(q)) if q <= p else 0
@table(C_n(), C_n())
def C_D0(p: Nat, q: Nat) -> Real:
    return coul(C_ex(p), C_cn(p), C_pw(p), C_ex(q), C_cn(q), C_pw(q)) if q <= p else 0
@table(C_n(), C_n())
def C_D(p: Nat, q: Nat) -> Real:
    return C_D0(p, q) if q <= p else C_D0(q, p)
def C_T(p: Nat, q: Nat) -> Real:
    return C_T0(p, q) if q <= p else C_T0(q, p)
def C_W(p: Nat, q: Nat) -> Real:
    return C_W0(p, q) if q <= p else C_W0(q, p)
# The energy form, less the part of the error that is a form in the trial functions.
def C_zz(z: Real, p: Nat, q: Nat) -> Real:
    return z * (C_tau() * C_T(p, q) - C_W(p, q) - C_e() * C_S(p, q)) - (C_tau()**2 / C_eta() * C_T(p, q) + C_W(p, q) / C_beta())
@table(C_n1(), C_n1())
def C_H(p: Nat, q: Nat) -> Real:
    return C_zz(0, p, q)
@table(C_k(), C_n1() // 32 + 1)
def C_zC(i: Nat, b: Nat) -> Nat:
    return 0 if sum(abs(C_C(i, 32 * b + z)) for z in range(min(32, C_n1() - 32 * b))) == 0 else 1
@table(C_n1(), C_n1() // 32 + 1)
def C_zH(i: Nat, b: Nat) -> Nat:
    return 0 if sum(abs(C_H(i, 32 * b + z)) for z in range(min(32, C_n1() - 32 * b))) == 0 else 1
@table(C_n(), C_n1() // 32 + 1)
def C_zS(i: Nat, b: Nat) -> Nat:
    return 0 if sum(abs(C_S(i, 32 * b + z)) for z in range(min(32, C_n1() - 32 * b))) == 0 else 1
@table(C_k(), C_n1())
def C_HC(i: Nat, p: Nat) -> Real:
    return sum(0 if C_zC(i, b) == 0 or C_zH(p, b) == 0 else sum(C_C(i, 32 * b + z) * C_H(p, 32 * b + z) for z in range(min(32, C_n1() - 32 * b))) for b in range(C_n1() // 32 + 1))
@table(C_k(), C_n())
def C_SC(i: Nat, p: Nat) -> Real:
    return sum(0 if C_zC(i, b) == 0 or C_zS(p, b) == 0 else sum(C_C(i, 32 * b + z) * C_S(p, 32 * b + z) for z in range(min(32, C_n1() - 32 * b))) for b in range(C_n1() // 32 + 1))
@table(C_k(), C_nr())
def C_t(i: Nat, r: Nat) -> Real:
    o = C_off(C_wl(r))
    return 0 if C_kp(i) != C_pw(C_ix(r)) // 64 % 2 else sum(C_X(r, m) * C_SC(i, C_ix(o + m)) for m in range(r + 1 - o))
@table(C_k(), C_nr())
def C_y(i: Nat, r: Nat) -> Real:
    o = C_off(C_wl(r))
    return 0 if C_kp(i) != C_pw(C_ix(r)) // 64 % 2 else sum(C_X(r + m, r - o) * C_t(i, r + m) for m in range(o + C_sz(C_wl(r)) - r))
@table(C_nr(), C_ms())
def C_G(r: Nat, m: Nat) -> Real:
    return C_tri(C_ix(r), C_ix(C_off(C_wl(r)) + m), -C_wa(C_wl(r)), C_wn(C_wl(r))) if m < C_sz(C_wl(r)) else 0
@table(C_k(), C_J(), C_ms() // 32 + 1)
def C_zy(i: Nat, j: Nat, b: Nat) -> Nat:
    return 0 if sum(abs(C_y(i, C_off(j) + (32 * b + z))) for z in range(min(32, C_sz(j) - 32 * b))) == 0 else 1
@table(C_nr(), C_ms() // 32 + 1)
def C_zG(i: Nat, b: Nat) -> Nat:
    return 0 if sum(abs(C_G(i, 32 * b + z)) for z in range(min(32, C_sz(C_wl(i)) - 32 * b))) == 0 else 1
@table(C_k(), C_nr())
def C_Gy(i: Nat, r: Nat) -> Real:
    return sum(0 if C_zy(i, C_wl(r), b) == 0 or C_zG(r, b) == 0 else sum(C_y(i, C_off(C_wl(r)) + (32 * b + z)) * C_G(r, 32 * b + z) for z in range(min(32, C_sz(C_wl(r)) - 32 * b))) for b in range(C_sz(C_wl(r)) // 32 + 1)) - 2 * C_SC(i, C_ix(r))
@table(C_n(), C_J())
def C_use(p: Nat, j: Nat) -> Nat:
    return sum(1 if C_ix(C_off(j) + r) == p else 0 for r in range(C_sz(j)))
@table(C_k(), C_n())
def C_s(i: Nat, p: Nat) -> Real:
    return sum(0 if C_use(p, j) == 0 else C_wc(j) * sum(C_y(i, C_off(j) + r) if C_ix(C_off(j) + r) == p else 0 for r in range(C_sz(j))) for j in range(C_J())) + C_e() * (C_C(i, p) if p < C_n1() else 0) + C_Lm(i, p)
@table(C_k(), C_n() // 32 + 1)
def C_zs(i: Nat, b: Nat) -> Nat:
    return 0 if sum(abs(C_s(i, 32 * b + z)) for z in range(min(32, C_n() - 32 * b))) == 0 else 1
@table(C_n(), C_n() // 32 + 1)
def C_zD(i: Nat, b: Nat) -> Nat:
    return 0 if sum(abs(C_D(i, 32 * b + z)) for z in range(min(32, C_n() - 32 * b))) == 0 else 1
@table(C_k(), C_n())
def C_Ds(i: Nat, p: Nat) -> Real:
    return sum(0 if C_zs(i, b) == 0 or C_zD(p, b) == 0 else sum(C_s(i, 32 * b + z) * C_D(p, 32 * b + z) for z in range(min(32, C_n() - 32 * b))) for b in range(C_n() // 32 + 1)) / (2 * pi) - 2 * C_tau() * C_SC(i, p)
@table(C_k(), C_n1() // 32 + 1)
def C_zHC(i: Nat, b: Nat) -> Nat:
    return 0 if sum(abs(C_HC(i, 32 * b + z)) for z in range(min(32, C_n1() - 32 * b))) == 0 else 1
@table(C_k(), C_n() // 32 + 1)
def C_zDs(i: Nat, b: Nat) -> Nat:
    return 0 if sum(abs(C_Ds(i, 32 * b + z)) for z in range(min(32, C_n() - 32 * b))) == 0 else 1
@table(C_k(), C_J(), C_ms() // 32 + 1)
def C_zGy(i: Nat, j: Nat, b: Nat) -> Nat:
    return 0 if sum(abs(C_Gy(i, C_off(j) + (32 * b + z))) for z in range(min(32, C_sz(j) - 32 * b))) == 0 else 1
@table(C_k(), C_k())
def C_K(i: Nat, l: Nat) -> Real:
    return sum(0 if C_zC(i, b) == 0 or C_zHC(l, b) == 0 else sum(C_C(i, 32 * b + z) * C_HC(l, 32 * b + z) for z in range(min(32, C_n1() - 32 * b))) for b in range(C_n1() // 32 + 1)) - sum(0 if C_zs(i, b) == 0 or C_zDs(l, b) == 0 else sum(C_s(i, 32 * b + z) * C_Ds(l, 32 * b + z) for z in range(min(32, C_n() - 32 * b))) for b in range(C_n() // 32 + 1)) / C_eta() - sum(C_wc(j) * sum(0 if C_zy(i, j, b) == 0 or C_zGy(l, j, b) == 0 else sum(C_y(i, C_off(j) + (32 * b + z)) * C_Gy(l, C_off(j) + (32 * b + z)) for z in range(min(32, C_sz(j) - 32 * b))) for b in range(C_sz(j) // 32 + 1)) for j in range(C_J())) / C_beta()

def C_ka() -> Real: ...
@table(C_k(), C_n1())
def C_BC(i: Nat, p: Nat) -> Real:
    return sum(C_C(i, q) * (C_T(p, q) - C_W(p, q) - C_e() * C_S(p, q)) for q in range(C_n1()))
def C_R1(r: Real, R: Real, k: Nat) -> Real:
    return qm_below_poles(0, C_ka() * (real(4) + 1), 5, r, R, k) + sum(qm_below_gaussian(-C_wc(j), C_wa(j), 5, r, R, k) for j in range(C_J()))
def C_R2(a: Nat, r: Real, R: Real, k: Nat) -> Real:
    return qm_below_shell(om(a) * (1 + C_eta()) * 2 * af(a)**2, 2 * af(a), 5, r, R, k) + qm_below_gaussian(om(a) * (C_e() - (1 + C_eta()) * 3 * af(a)), 2 * af(a), 5, r, R, k) + sum(qm_below_gaussian(om(a) * (1 - C_beta()) * C_wc(j), C_wa(j) + 2 * af(a), 5, r, R, k) for j in range(C_J())) + sum(qm_below_gaussian(-(1 + M_beta()) * awc(a, j), M_wa(j), 5, r, R, k) for j in range(M_J()))
assert C_tau() == 1 and 0 < C_ka() and C_k() == 30 and all(C_wn(j) == 15 for j in range(C_J())) and all(C_cn(p) == 15 for p in range(C_n()))
assert psd(C_k(), lambda i, l: -sum(C_C(i, p) * C_BC(l, p) for p in range(C_n1())) - (real(1) if i == l else 0))
assert psd(C_k(), lambda i, l: C_K(i, l) + (0.1 if i == l else 0))
assert all(C_e() + C_ka()**2 / 2 <= C_R1(mesh(i), mesh(i + 1), 0) + sum(min(0, C_R1(mesh(i), mesh(i + 1), k + 1)) for k in range(5)) for i in range(1400))
assert all(aty(a) != 1 or (fk(a) == C_k() and om(a) * (1 + C_eta()) <= kw(a)
    and all(fi(a, p) < M_n() and (sum(abs(C_Lm(i, p)) for i in range(C_k())) == 0 or (M_ex(fi(a, p)) == C_ex(p) + af(a) and M_cn(fi(a, p)) == a and M_pw(fi(a, p)) == C_pw(p))) for p in range(C_n()))
    and all(M_L(fo(a) + i, q) == sum(C_Lm(i, p) if fi(a, p) == q else 0 for p in range(C_n())) for i in range(C_k()) for q in range(M_n()))
    and all(-dl(a) <= C_R2(a, mesh(i), mesh(i + 1), 0) + sum(min(0, C_R2(a, mesh(i), mesh(i + 1), k + 1)) for k in range(5)) for i in range(1400))) for a in range(15))

def H_n() -> Nat: ...
def H_n1() -> Nat: ...
def H_k() -> Nat: ...
def H_J() -> Nat: ...
def H_nr() -> Nat: ...
def H_ms() -> Nat: ...
def H_tau() -> Real: ...
def H_eta() -> Real: ...
def H_beta() -> Real: ...
def H_e() -> Real: ...
def H_ex0(p: Nat) -> Real: ...
def H_cn(p: Nat) -> Nat: ...
def H_pw(p: Nat) -> Nat: ...
def H_wa0(j: Nat) -> Real: ...
def H_wc(j: Nat) -> Real: ...
def H_wn(j: Nat) -> Nat: ...
def H_off(j: Nat) -> Nat: ...
def H_sz(j: Nat) -> Nat: ...
def H_wl(r: Nat) -> Nat: ...
def H_ix(r: Nat) -> Nat: ...
def H_X(r: Nat, m: Nat) -> Real: ...
def H_kp(i: Nat) -> Nat: ...
def H_C(i: Nat, p: Nat) -> Real: ...
def H_Lm(i: Nat, p: Nat) -> Real: ...
@table(H_n())
def H_ex(p: Nat) -> Real:
    return pos(H_ex0(p))
@table(H_J())
def H_wa(j: Nat) -> Real:
    return pos(H_wa0(j))
def H_tri(p: Nat, q: Nat, c: Real, C: Nat) -> Real:
    return tri(H_ex(p), H_cn(p), H_pw(p), H_ex(q), H_cn(q), H_pw(q), c, C)
assert 0 < H_eta() and 0 < H_beta() and H_n1() <= H_n()
assert all(0 <= H_wc(j) and all(H_wl(H_off(j) + r) == j and H_ix(H_off(j) + r) < H_n() and H_wa(j) < 2 * H_ex(H_ix(H_off(j) + r)) for r in range(H_sz(j))) for j in range(H_J()))
@table(H_n(), H_n())
def H_S(p: Nat, q: Nat) -> Real:
    return H_tri(p, q, 0, 0)
@table(H_n1(), H_n1())
def H_T0(p: Nat, q: Nat) -> Real:
    return kine(H_ex(p), H_cn(p), H_pw(p), H_ex(q), H_cn(q), H_pw(q)) if q <= p else 0
def H_ns() -> Nat: ...
def H_sid(p: Nat) -> Nat: ...
def H_rep(s: Nat) -> Nat: ...
@table(H_ns(), H_ns(), H_J())
def H_PF(s: Nat, u: Nat, j: Nat) -> Real:
    return pref(H_ex(H_rep(s)), H_cn(H_rep(s)), H_ex(H_rep(u)), H_cn(H_rep(u)), H_wa(j), H_wn(j))
def H_PW(p: Nat, q: Nat, s: Nat, u: Nat) -> Real:
    return sum(H_wc(j) * tri2(H_PF(s, u, j), H_ex(p), H_cn(p), H_pw(p), H_ex(q), H_cn(q), H_pw(q), H_wa(j), H_wn(j)) for j in range(H_J())) if H_ex(H_rep(s)) == H_ex(p) and H_cn(H_rep(s)) == H_cn(p) and H_ex(H_rep(u)) == H_ex(q) and H_cn(H_rep(u)) == H_cn(q) else sum(H_wc(j) * H_tri(p, q, H_wa(j), H_wn(j)) for j in range(H_J()))
@table(H_n1(), H_n1())
def H_W0(p: Nat, q: Nat) -> Real:
    return H_PW(p, q, H_sid(p), H_sid(q)) if q <= p else 0
@table(H_n(), H_n())
def H_D0(p: Nat, q: Nat) -> Real:
    return coul(H_ex(p), H_cn(p), H_pw(p), H_ex(q), H_cn(q), H_pw(q)) if q <= p else 0
@table(H_n(), H_n())
def H_D(p: Nat, q: Nat) -> Real:
    return H_D0(p, q) if q <= p else H_D0(q, p)
def H_T(p: Nat, q: Nat) -> Real:
    return H_T0(p, q) if q <= p else H_T0(q, p)
def H_W(p: Nat, q: Nat) -> Real:
    return H_W0(p, q) if q <= p else H_W0(q, p)
# The energy form, less the part of the error that is a form in the trial functions.
def H_zz(z: Real, p: Nat, q: Nat) -> Real:
    return z * (H_tau() * H_T(p, q) - H_W(p, q) - H_e() * H_S(p, q)) - (H_tau()**2 / H_eta() * H_T(p, q) + H_W(p, q) / H_beta())
@table(H_n1(), H_n1())
def H_H(p: Nat, q: Nat) -> Real:
    return H_zz(0, p, q)
@table(H_k(), H_n1() // 32 + 1)
def H_zC(i: Nat, b: Nat) -> Nat:
    return 0 if sum(abs(H_C(i, 32 * b + z)) for z in range(min(32, H_n1() - 32 * b))) == 0 else 1
@table(H_n1(), H_n1() // 32 + 1)
def H_zH(i: Nat, b: Nat) -> Nat:
    return 0 if sum(abs(H_H(i, 32 * b + z)) for z in range(min(32, H_n1() - 32 * b))) == 0 else 1
@table(H_n(), H_n1() // 32 + 1)
def H_zS(i: Nat, b: Nat) -> Nat:
    return 0 if sum(abs(H_S(i, 32 * b + z)) for z in range(min(32, H_n1() - 32 * b))) == 0 else 1
@table(H_k(), H_n1())
def H_HC(i: Nat, p: Nat) -> Real:
    return sum(0 if H_zC(i, b) == 0 or H_zH(p, b) == 0 else sum(H_C(i, 32 * b + z) * H_H(p, 32 * b + z) for z in range(min(32, H_n1() - 32 * b))) for b in range(H_n1() // 32 + 1))
@table(H_k(), H_n())
def H_SC(i: Nat, p: Nat) -> Real:
    return sum(0 if H_zC(i, b) == 0 or H_zS(p, b) == 0 else sum(H_C(i, 32 * b + z) * H_S(p, 32 * b + z) for z in range(min(32, H_n1() - 32 * b))) for b in range(H_n1() // 32 + 1))
@table(H_k(), H_nr())
def H_t(i: Nat, r: Nat) -> Real:
    o = H_off(H_wl(r))
    return 0 if H_kp(i) != H_pw(H_ix(r)) // 64 % 2 else sum(H_X(r, m) * H_SC(i, H_ix(o + m)) for m in range(r + 1 - o))
@table(H_k(), H_nr())
def H_y(i: Nat, r: Nat) -> Real:
    o = H_off(H_wl(r))
    return 0 if H_kp(i) != H_pw(H_ix(r)) // 64 % 2 else sum(H_X(r + m, r - o) * H_t(i, r + m) for m in range(o + H_sz(H_wl(r)) - r))
@table(H_nr(), H_ms())
def H_G(r: Nat, m: Nat) -> Real:
    return H_tri(H_ix(r), H_ix(H_off(H_wl(r)) + m), -H_wa(H_wl(r)), H_wn(H_wl(r))) if m < H_sz(H_wl(r)) else 0
@table(H_k(), H_J(), H_ms() // 32 + 1)
def H_zy(i: Nat, j: Nat, b: Nat) -> Nat:
    return 0 if sum(abs(H_y(i, H_off(j) + (32 * b + z))) for z in range(min(32, H_sz(j) - 32 * b))) == 0 else 1
@table(H_nr(), H_ms() // 32 + 1)
def H_zG(i: Nat, b: Nat) -> Nat:
    return 0 if sum(abs(H_G(i, 32 * b + z)) for z in range(min(32, H_sz(H_wl(i)) - 32 * b))) == 0 else 1
@table(H_k(), H_nr())
def H_Gy(i: Nat, r: Nat) -> Real:
    return sum(0 if H_zy(i, H_wl(r), b) == 0 or H_zG(r, b) == 0 else sum(H_y(i, H_off(H_wl(r)) + (32 * b + z)) * H_G(r, 32 * b + z) for z in range(min(32, H_sz(H_wl(r)) - 32 * b))) for b in range(H_sz(H_wl(r)) // 32 + 1)) - 2 * H_SC(i, H_ix(r))
@table(H_n(), H_J())
def H_use(p: Nat, j: Nat) -> Nat:
    return sum(1 if H_ix(H_off(j) + r) == p else 0 for r in range(H_sz(j)))
@table(H_k(), H_n())
def H_s(i: Nat, p: Nat) -> Real:
    return sum(0 if H_use(p, j) == 0 else H_wc(j) * sum(H_y(i, H_off(j) + r) if H_ix(H_off(j) + r) == p else 0 for r in range(H_sz(j))) for j in range(H_J())) + H_e() * (H_C(i, p) if p < H_n1() else 0) + H_Lm(i, p)
@table(H_k(), H_n() // 32 + 1)
def H_zs(i: Nat, b: Nat) -> Nat:
    return 0 if sum(abs(H_s(i, 32 * b + z)) for z in range(min(32, H_n() - 32 * b))) == 0 else 1
@table(H_n(), H_n() // 32 + 1)
def H_zD(i: Nat, b: Nat) -> Nat:
    return 0 if sum(abs(H_D(i, 32 * b + z)) for z in range(min(32, H_n() - 32 * b))) == 0 else 1
@table(H_k(), H_n())
def H_Ds(i: Nat, p: Nat) -> Real:
    return sum(0 if H_zs(i, b) == 0 or H_zD(p, b) == 0 else sum(H_s(i, 32 * b + z) * H_D(p, 32 * b + z) for z in range(min(32, H_n() - 32 * b))) for b in range(H_n() // 32 + 1)) / (2 * pi) - 2 * H_tau() * H_SC(i, p)
@table(H_k(), H_n1() // 32 + 1)
def H_zHC(i: Nat, b: Nat) -> Nat:
    return 0 if sum(abs(H_HC(i, 32 * b + z)) for z in range(min(32, H_n1() - 32 * b))) == 0 else 1
@table(H_k(), H_n() // 32 + 1)
def H_zDs(i: Nat, b: Nat) -> Nat:
    return 0 if sum(abs(H_Ds(i, 32 * b + z)) for z in range(min(32, H_n() - 32 * b))) == 0 else 1
@table(H_k(), H_J(), H_ms() // 32 + 1)
def H_zGy(i: Nat, j: Nat, b: Nat) -> Nat:
    return 0 if sum(abs(H_Gy(i, H_off(j) + (32 * b + z))) for z in range(min(32, H_sz(j) - 32 * b))) == 0 else 1
@table(H_k(), H_k())
def H_K(i: Nat, l: Nat) -> Real:
    return sum(0 if H_zC(i, b) == 0 or H_zHC(l, b) == 0 else sum(H_C(i, 32 * b + z) * H_HC(l, 32 * b + z) for z in range(min(32, H_n1() - 32 * b))) for b in range(H_n1() // 32 + 1)) - sum(0 if H_zs(i, b) == 0 or H_zDs(l, b) == 0 else sum(H_s(i, 32 * b + z) * H_Ds(l, 32 * b + z) for z in range(min(32, H_n() - 32 * b))) for b in range(H_n() // 32 + 1)) / H_eta() - sum(H_wc(j) * sum(0 if H_zy(i, j, b) == 0 or H_zGy(l, j, b) == 0 else sum(H_y(i, H_off(j) + (32 * b + z)) * H_Gy(l, H_off(j) + (32 * b + z)) for z in range(min(32, H_sz(j) - 32 * b))) for b in range(H_sz(j) // 32 + 1)) for j in range(H_J())) / H_beta()

def H_ka() -> Real: ...
@table(H_k(), H_n1())
def H_BC(i: Nat, p: Nat) -> Real:
    return sum(H_C(i, q) * (H_T(p, q) - H_W(p, q) - H_e() * H_S(p, q)) for q in range(H_n1()))
def H_R1(r: Real, R: Real, k: Nat) -> Real:
    return qm_below_poles(0, H_ka() * (real(3) + 1), 5, r, R, k) + sum(qm_below_gaussian(-H_wc(j), H_wa(j), 5, r, R, k) for j in range(H_J()))
def H_R2(a: Nat, r: Real, R: Real, k: Nat) -> Real:
    return qm_below_shell(om(a) * (1 + H_eta()) * 2 * af(a)**2, 2 * af(a), 5, r, R, k) + qm_below_gaussian(om(a) * (H_e() - (1 + H_eta()) * 3 * af(a)), 2 * af(a), 5, r, R, k) + sum(qm_below_gaussian(om(a) * (1 - H_beta()) * H_wc(j), H_wa(j) + 2 * af(a), 5, r, R, k) for j in range(H_J())) + sum(qm_below_gaussian(-(1 + M_beta()) * awc(a, j), M_wa(j), 5, r, R, k) for j in range(M_J()))
assert H_tau() == 1 and 0 < H_ka() and H_k() == 14 and all(H_wn(j) == 15 for j in range(H_J())) and all(H_cn(p) == 15 for p in range(H_n()))
assert psd(H_k(), lambda i, l: -sum(H_C(i, p) * H_BC(l, p) for p in range(H_n1())) - (real(1) if i == l else 0))
assert psd(H_k(), lambda i, l: H_K(i, l) + (0.1 if i == l else 0))
assert all(H_e() + H_ka()**2 / 2 <= H_R1(mesh(i), mesh(i + 1), 0) + sum(min(0, H_R1(mesh(i), mesh(i + 1), k + 1)) for k in range(5)) for i in range(1400))
assert all(aty(a) != 2 or (fk(a) == H_k() and om(a) * (1 + H_eta()) <= kw(a)
    and all(fi(a, p) < M_n() and (sum(abs(H_Lm(i, p)) for i in range(H_k())) == 0 or (M_ex(fi(a, p)) == H_ex(p) + af(a) and M_cn(fi(a, p)) == a and M_pw(fi(a, p)) == H_pw(p))) for p in range(H_n()))
    and all(M_L(fo(a) + i, q) == sum(H_Lm(i, p) if fi(a, p) == q else 0 for p in range(H_n())) for i in range(H_k()) for q in range(M_n()))
    and all(-dl(a) <= H_R2(a, mesh(i), mesh(i + 1), 0) + sum(min(0, H_R2(a, mesh(i), mesh(i + 1), k + 1)) for k in range(5)) for i in range(1400))) for a in range(15))

def kd(i: Nat, j: Nat) -> Real:
    return real(1) if i == j else 0

def ln() -> Nat: ...
def lp() -> Nat: ...
def ni() -> Nat: ...
def nm() -> Nat: ...
def ymax() -> Nat: ...
def mu() -> Real: ...
def le0(t: Nat, p: Nat) -> Real: ...
def lw(p: Nat) -> Nat: ...
def LU(t: Nat, i: Nat, p: Nat) -> Real: ...
def pid(p: Nat, q: Nat, k: Nat) -> Nat: ...
def ie(t: Nat, i: Nat) -> Real: ...
def ip(i: Nat) -> Nat: ...
def mc(j: Nat) -> Real: ...
def mt(j: Nat) -> Real: ...
def tp(t: Nat, k: Nat) -> Real: ...
def osh(i: Nat) -> Nat: ...
def olm(i: Nat) -> Nat: ...
def red(t: Nat, w: Nat, a: Nat, b: Nat, c: Nat, d: Nat, L: Nat) -> Real: ...
def angl(a: Nat, b: Nat, c: Nat, d: Nat, L: Nat) -> Real: ...
def gsh(t: Nat, i: Nat, j: Nat) -> Real: ...
def yn(p: Nat) -> Nat: ...
def yi(p: Nat, k: Nat) -> Nat: ...
def lex(t: Nat, p: Nat) -> Real:
    return pos(le0(t, p))
def tc(t: Nat, k: Nat) -> Real:
    return tp(t, 0) + tp(t, 1) - tp(t, 2) if k == 0 else 3 * tp(t, 2) - 2 * tp(t, 1) if k == 1 else tp(t, 1) - 3 * tp(t, 2) if k == 2 else tp(t, 2)
def thf(t: Nat, s: Real) -> Real:
    u = exp(tp(t, 3) * s) - 1
    return tp(t, 0) + tp(t, 1) * u**2 + tp(t, 2) * u**3
def mf(s: Real) -> Real:
    return sum(mc(j) * exp(mt(j) * s) for j in range(nm()))
@table(13)
def mo(k: Nat) -> Real:
    return qm_overlap(1, 0, k, 0, 0, 0)
def mom(k: Nat, p: Real) -> Real:
    return 0 if mo(k) == 0 else mo(k) / sqrt(p)**(k + 1)
def J1(i: Nat, j: Nat, a: Real, b: Real, g: Real) -> Real:
    return sum(choose(j, n) * (g / b)**n * mom(j - n, b) * mom(i + n, a - g**2 / b) for n in range(j + 1))
@table(2, nm(), 4)
def shf(t: Nat, j: Nat, k: Nat) -> Real:
    return mt(j) + k * tp(t, 3) / 4
@table(2, nm(), 4)
def gmm(t: Nat, j: Nat, k: Nat) -> Real:
    return k * tp(t, 3) / 4 - mt(j)
@table(2, ni(), ni(), nm(), 4)
def JT(t: Nat, a: Nat, b: Nat, j: Nat, k: Nat) -> Real:
    return J1(ip(a), ip(b), ie(t, a) - shf(t, j, k), ie(t, b) - shf(t, j, k), gmm(t, j, k))
assert all(0 < tp(t, 0) and 0 <= tp(t, 1) and 0 <= tp(t, 2) and 0 <= tp(t, 3) for t in range(2))
assert 0 < mu() and 0 < nm() and 0 < mf(0) and all(0 <= mc(j) * mt(j) for j in range(nm())) and 65536 * 7 <= mf(49) and 0 <= mc(0) and 65536 <= mc(0) * exp(mt(0) * 49) * mt(0)
assert all((real(i) + 1) / 50000 <= mf((real(i) / 50000)**2) * (1 - 65535 / 65536 * erf(mu() * ((real(i) + 1) / 50000))) for i in range(350000))
assert all(sum(1 / thf(a % 2, cell(i, a, 0) + cell(j, a, 1)) for a in range(10)) <= 1 for i in range(1802) for j in range(1802))
assert all(abs(gmm(t, j, k)) + shf(t, j, k) < 2 * lex(t, p) for t in range(2) for p in range(lp()) for j in range(nm()) for k in range(4))
assert all(ie(t, pid(p, q, k)) == lex(t, p) + lex(t, q) and ip(pid(p, q, k)) == dig(lw(p), k) + dig(lw(q), k) for t in range(2) for p in range(lp()) for q in range(lp()) for k in range(3))
@table(2, lp(), lp(), lp(), lp())
def M0(t: Nat, p: Nat, q: Nat, r: Nat, s: Nat) -> Real:
    return sum(tc(t, k) * sum(mc(j) * (JT(t, pid(p, r, 0), pid(q, s, 0), j, k) * JT(t, pid(p, r, 1), pid(q, s, 1), j, k) * JT(t, pid(p, r, 2), pid(q, s, 2), j, k)) for j in range(nm())) for k in range(4))
@table(2, ln(), lp(), lp(), lp())
def M1(t: Nat, i: Nat, p: Nat, q: Nat, r: Nat) -> Real:
    return sum(LU(t, i, s) * M0(t, p, q, r, s) for s in range(lp()))
@table(2, ln(), ln(), lp(), lp())
def M2(t: Nat, i: Nat, p: Nat, q: Nat, r: Nat) -> Real:
    return sum(LU(t, i, s) * M1(t, p, q, r, s) for s in range(lp()))
@table(2, ln(), ln(), ln(), lp())
def M3(t: Nat, i: Nat, p: Nat, q: Nat, r: Nat) -> Real:
    return sum(LU(t, i, s) * M2(t, p, q, r, s) for s in range(lp()))
@table(2, ln() * ln(), ln() * ln())
def M4(t: Nat, p: Nat, q: Nat) -> Real:
    return sum(LU(t, p // ln(), s) * M3(t, p % ln(), q // ln(), q % ln(), s) for s in range(lp()))
def ZZ(t: Nat, w: Nat, i: Nat, j: Nat, k: Nat, l: Nat) -> Real:
    return sum(red(t, w, osh(i), osh(j), osh(k), osh(l), L) * angl(olm(i), olm(j), olm(k), olm(l), L) for L in range(7))
@table(2, ln() * ln(), ymax())
def yv(t: Nat, p: Nat, k: Nat) -> Real:
    return ZZ(t, 3, p // ln(), p % ln(), yi(p, k) // ln(), yi(p, k) % ln())
@table(2, ln() * ln(), ln() * ln())
def MY(t: Nat, q: Nat, p: Nat) -> Real:
    return sum(yv(t, p, k) * M4(t, q, yi(p, k)) for k in range(yn(p)))
@table(2, ln() * ln(), ln() * ln())
def MYT(t: Nat, p: Nat, q: Nat) -> Real:
    return MY(t, q, p)
def Bm(t: Nat, i: Nat, j: Nat, k: Nat, l: Nat) -> Real:
    return 2 * (ZZ(t, 0, i, j, k, l) + ZZ(t, 1, k, i, j, l) - ZZ(t, 2, k, i, j, l) - (ZZ(t, 2, l, i, j, k) + ZZ(t, 2, k, j, i, l)))
assert all(yi(p, k) < ln() * ln() for p in range(ln() * ln()) for k in range(yn(p)))
assert all(psd(ln() * ln(), lambda p, q: 2 * sum(yv(t, p, k) if yi(p, k) == q else 0 for k in range(yn(p))) - sum(yv(t, p, k) * MYT(t, q, yi(p, k)) for k in range(yn(p))) - Bm(t, p // ln(), p % ln(), q // ln(), q % ln())) for t in range(2))
assert all(psd(ln() * ln(), lambda p, q: ZZ(t, w, p // ln(), p % ln(), q // ln(), q % ln())) for t in range(2) for w in range(3))
@table(10, lp(), lp())
def LS(a: Nat, p: Nat, q: Nat) -> Real:
    return tri(lex(a % 2, p), a, lw(p), lex(a % 2, q), a, lw(q), 0, 0)
assert all(psd(ln(), lambda i, j: kd(i, j) - sum(LU(a % 2, i, p) * sum(LU(a % 2, j, q) * LS(a, p, q) for q in range(lp())) for p in range(lp()))) for a in range(10))
@table(2, ln(), ln())
def LA(t: Nat, i: Nat, j: Nat) -> Real:
    return -sum(kd(k, l) * (ZZ(t, 1, k, i, l, j) + 3 * ZZ(t, 2, k, i, l, j) - 2 * ZZ(t, 0, k, i, l, j) - 2 * ZZ(t, 0, i, k, j, l) + ZZ(t, 0, k, i, j, l) + ZZ(t, 0, i, k, l, j)) - gsh(t, k, l) * (ZZ(t, 1, i, j, k, l) + ZZ(t, 1, k, l, i, j)) for k in range(ln()) for l in range(ln()))
@table(2)
def Lc(t: Nat) -> Real:
    return sum(ZZ(t, 0, i, j, k, l) * (4 * kd(i, k) * kd(j, l) - 2 * kd(i, l) * kd(j, k)) + ZZ(t, 1, i, j, k, l) * gsh(t, i, j) * gsh(t, k, l) for i in range(ln()) for j in range(ln()) for k in range(ln()) for l in range(ln()))

def nP() -> Nat: ...
def lo(a: Nat) -> Nat: ...
def li(a: Nat, p: Nat) -> Nat: ...
def qq(s: Nat) -> Real: ...
def qv(s: Nat) -> Real: ...
def hy(a: Nat) -> Real: ...
def bb(a: Nat) -> Real: ...
w0 = 1 / (2 * mu()**2)
def R3(a: Nat, r: Real, R: Real, k: Nat) -> Real:
    return qm_below_poles(hy(a), -nZ(a), 5, r, R, k) + sum(qm_below_soft(65535 / 65536 * qq(4 * a + s), 1 / sqrt(w0 + qv(4 * a + s)), 5, r, R, k) for s in range(4)) + sum(qm_below_gaussian(awc(a, j), M_wa(j), 5, r, R, k) for j in range(M_J()))
def AA(i: Nat, j: Nat) -> Real:
    return sum(LA(a % 2, i - lo(a), j - lo(a)) if (lo(a) <= i and i < lo(a) + ln()) and (lo(a) <= j and j < lo(a) + ln()) else 0 for a in range(10)) + (real(1) if i == j and i < nP() else 0)
@table(M_k(), M_k())
def OD(i: Nat, l: Nat) -> Real:
    return kd(i, l) - sum(M_L(l, p) * M_SC(i, p) for p in range(M_n()))
def softc(m: Real, s: Real) -> Real:
    return 2 * m / sqrt(pi) * boys(0, m**2 * s)
Eself = sum(qq(s) * softc(1 / sqrt(qv(s) + qv(u)), dS(s // 4, u // 4)) * qq(u) for s in range(60) for u in range(60))
assert all(0 < qv(s) for s in range(60)) and all(0 < hy(a) for a in range(15)) and M_tau() + 8 * sum(hy(a) for a in range(15)) <= 1 and nP() <= M_k() and all(fo(a) + fk(a) <= M_k() for a in range(15))
assert all(bb(a) <= R3(a, mesh(i), mesh(i + 1), 0) + sum(min(0, R3(a, mesh(i), mesh(i + 1), k + 1)) for k in range(5)) for a in range(15) for i in range(1400))
assert all(lo(a) + ln() <= M_k() and all(li(a, p) < M_n() and M_ex(li(a, p)) == lex(a % 2, p) and M_cn(li(a, p)) == a and M_pw(li(a, p)) == lw(p) for p in range(lp()))
    and all(M_L(lo(a) + i, q) == sum(LU(a % 2, i, p) if li(a, p) == q else 0 for p in range(lp())) for i in range(ln()) for q in range(M_n())) for a in range(10))
assert psd(M_k(), lambda i, j: M_K(i, j) + 2 * sum(M_La(i, l) * OD(j, l) for l in range(M_k())) - sum(10 / 9 * om(a) * sum(OD(i, fo(a) + r) * OD(j, fo(a) + r) for r in range(fk(a))) for a in range(15)) + AA(i, j))
Elow = Enn + 70 * (M_e() + sum(bb(a) for a in range(15))) - 2 * sum(M_L(i, p) * sum(M_L(i, q) * M_S(p, q) for q in range(M_n())) for i in range(nP()) for p in range(M_n())) - sum(Lc(a % 2) for a in range(10)) - 65535 / 65536 * (70 * (1 / sqrt(2 * pi * w0)) + Eself / 2)

def un() -> Nat: ...
def ug(p: Nat, k: Nat) -> Real: ...
def uc(i: Nat, p: Nat) -> Real: ...
def ua(p: Nat) -> Real:
    return pos(ug(p, 0))
def ux(p: Nat, k: Nat) -> Real:
    return ug(p, k + 1)
@table(un(), un())
def uK(p: Nat, q: Nat) -> Real:
    return prod(exp(-(ua(p) * ua(q) / (ua(p) + ua(q))) * (ux(p, k) - ux(q, k))**2) for k in range(3))
@table(un(), un(), 3)
def uP(p: Nat, q: Nat, k: Nat) -> Real:
    return (ua(p) * ux(p, k) + ua(q) * ux(q, k)) / (ua(p) + ua(q))
@table(un(), un())
def uv(p: Nat, q: Nat) -> Real:
    return 1 / (ua(p) + ua(q))
@table(un(), un())
def uS(p: Nat, q: Nat) -> Real:
    return prod(qm_overlap(ua(p), ux(p, k), 0, ua(q), ux(q, k), 0) for k in range(3))
def uH(p: Nat, q: Nat) -> Real:
    return sum(prod(qm_slopes(ua(p), ux(p, j), 0, ua(q), ux(q, j), 0) if j == k else qm_overlap(ua(p), ux(p, j), 0, ua(q), ux(q, j), 0) for j in range(3)) / 2 for k in range(3)) - sum(nZ(a) * (2 * pi / (ua(p) + ua(q)) * uK(p, q) * boys(0, (ua(p) + ua(q)) * sum((uP(p, q, k) - nX(a, k))**2 for k in range(3)))) for a in range(15))
@table(35, un())
def uSC(i: Nat, p: Nat) -> Real:
    return sum(uS(p, q) * uc(i, q) for q in range(un()))
@table(35, 35)
def uW(i: Nat, j: Nat) -> Real:
    return sum(uc(j, p) * uSC(i, p) for p in range(un())) - sum(uW(k, j) * uW(k, i) / uW(k, k) for k in range(i))
@table(35, un())
def uU(i: Nat, p: Nat) -> Real:
    return (uc(i, p) - sum(uW(k, i) / sqrt(uW(k, k)) * uU(k, p) for k in range(i))) / sqrt(uW(i, i))
@table(un(), un())
def uD(p: Nat, q: Nat) -> Real:
    return sum(uU(i, p) * uU(i, q) for i in range(35))
@table(un(), un())
def uD4(p: Nat, q: Nat) -> Real:
    return 4 * uD(p, q)
@table(un(), un())
def uB(p: Nat, q: Nat) -> Real:
    return 1 / sqrt(uv(p, q))
@table(un(), un())
def uT(p: Nat, q: Nat) -> Real:
    return 1e-9 / (uB(p, q) * uS(p, q))
sp2 = sqrt(pi) / 2
tiny = 1e-9
def half(x: Real, p: Nat, q: Nat) -> Real:
    return x if p == q else x + x
def uF(p: Nat, q: Nat, r: Nat, s: Nat) -> Real:
    v = uv(p, q) + uv(r, s)
    d = (uP(p, q, 0) - uP(r, s, 0))**2 + (uP(p, q, 1) - uP(r, s, 1))**2 + (uP(p, q, 2) - uP(r, s, 2))**2
    return boys(0, d / v) / sqrt(v) if d < tiny else sp2 * erf(sqrt(d / v)) / sqrt(d)
def ud(p: Nat) -> Real: ...
e45 = erf(4.5)
c45 = 4.5**2
@table(un(), un())
def uQ(p: Nat, q: Nat) -> Real:
    return ud(p) * ud(q) * uS(p, q)
@table(un(), un())
def uV(p: Nat, q: Nat) -> Real:
    return 5e-13 / (uB(p, q) * uQ(p, q))
@table(un(), un())
def uZ(p: Nat, q: Nat) -> Real:
    return 6 * ud(p) * ud(q) * uV(p, q) * uB(p, q)
def uG(w: Real, p: Nat, q: Nat, r: Nat, s: Nat) -> Real:
    v = uv(p, q) + uv(r, s)
    d = (uP(p, q, 0) - uP(r, s, 0))**2 + (uP(p, q, 1) - uP(r, s, 1))**2 + (uP(p, q, 2) - uP(r, s, 2))**2
    return w * (boys(0, d / v) / sqrt(v)) if d < tiny else sp2 * (max(w, w * e45) if c45 * v < d else w * erf(sqrt(d / v))) / sqrt(d)
def uE0(p: Nat, q: Nat, r: Nat, s: Nat) -> Real:
    w = (uD4(p, q) * uD(r, s) - uD(p, r) * uD(q, s) - uD(p, s) * uD(q, r)) * uS(r, s)
    return max(w, 0) * min(uB(p, q), uB(r, s)) if abs(w) < uT(p, q) else uG(w, p, q, r, s)
def uE(p: Nat, q: Nat, r: Nat, s: Nat) -> Real:
    return uZ(p, q) if uQ(r, s) < uV(p, q) else uE0(p, q, r, s)
assert all(0 < uW(i, i) for i in range(35))
assert all(0 <= ud(p) and all(abs(uD(p, q)) <= ud(p) * ud(q) for q in range(un())) for p in range(un()))
@table(un(), un())
def uR(p: Nat, q: Nat) -> Real:
    return sum(half(half(uE(p, q, r, s), r, s), p, r) for r in range(p + 1) for s in range(r + 1)) if q <= p else 0
Eup = Enn + sum(2 * uD(p, q) * uH(p, q) for p in range(un()) for q in range(un())) + sum(half(uS(p, q) * uR(p, q), p, q) for p in range(un()) for q in range(p + 1)) / sqrt(pi)

assert -484.292 <= show(Elow)
assert show(Eup) < -464.29
```

The certificate's arrays, by value or by size: ug: 256 × 4; uc: 35 × 256; ln = 50; lp = 59; ni = 425; nm = 7; ymax = 418; mu = 0.75; pid: 59 × 59 × 3; ie: 2 × 425; ip: 425; mc: 7; mt = [0.8125, 0.625, -8.0, -48.0, -320.0, -3000.0, 0.0]; tp: 2 × 4; osh: 50; olm: 50; red: 2 × 4 × 16 × 16 × 16 × 16 × 7; angl: 16 × 16 × 16 × 16 × 7; gsh: 2 × 50 × 50; yn: 2500; yi: 2500 × 418; qq: 60; qv: 60; N_n = 911; N_n1 = 431; N_k = 30; N_J = 32; N_nr = 1729; N_ms = 258; N_tau = 1.0; N_eta = 0.003; N_beta = 0.002; N_e = -3.74145; N_ex0: 911; N_cn: 911; N_pw: 911; N_wa0: 32; N_wc: 32; N_wn: 32; N_off: 32; N_sz = [258, 251, 227, 212, 180, 154, 150, 106, 64, 46, 27, 18, 9, 6, 3, 2, 1, 1, 1, 1, 1, 1, 1, 1, 1, 1, 1, 1, 1, 1, 1, 1]; N_wl: 1729; N_ix: 1729; N_X: 1729 × 258; N_C: 30 × 431; N_kp = [0, 0, 1, 0, 0, 0, 1, 1, 0, 0, 1, 0, 0, 0, 0, 1, 0, 1, 0, 0, 1, 1, 0, 1, 0, 0, 0, 1, 0, 0]; N_Lm: 30 × 911; N_ka = 2.73; C_n = 921; C_n1 = 441; C_k = 30; C_J = 32; C_nr = 1751; C_ms = 281; C_tau = 1.0; C_eta = 0.003; C_beta = 0.002; C_e = -3.14; C_ex0: 921; C_cn: 921; C_pw: 921; C_wa0: 32; C_wc: 32; C_wn: 32; C_off: 32; C_sz = [281, 247, 223, 212, 209, 148, 142, 105, 65, 45, 27, 16, 6, 5, 2, 2, 1, 1, 1, 1, 1, 1, 1, 1, 1, 1, 1, 1, 1, 1, 1, 1]; C_wl: 1751; C_ix: 1751; C_X: 1751 × 281; C_C: 30 × 441; C_kp = [0, 0, 1, 0, 0, 0, 1, 1, 0, 0, 0, 0, 1, 0, 0, 0, 1, 1, 1, 0, 0, 0, 1, 1, 0, 0, 0, 0, 1, 0]; C_Lm: 30 × 921; C_ka = 2.5; H_n = 386; H_n1 = 167; H_k = 14; H_J = 32; H_nr = 812; H_ms = 146; H_tau = 1.0; ….

The calls to `show` printed:

```text
[-484.2898684185573597283243 +/- 4.34e-23]
[-464.3347090011536232527628 +/- 9.03e-16]
```

## Proof

Comments that start with `-->` or `/->` are Lean's own output: what is new in the first goal and its hypotheses before the next tactic, apart from very long entries. In them, … is a subterm that hasn't changed since that goal or hypothesis was last shown.

```lean
-- Left out here: 1405 repetitive declarations (Config, unit, unitOf, …, orbitals_of_gramSchmidt).
section
noncomputable section
namespace AD
open QM Real Finset

theorem wt3 (k : Fin 3) : Weight fun x : Space => -(x k / ‖x‖^3) := by
  have h : Weight fun x : Space => (‖x‖^2)⁻¹ := Weight.inv_norm_sq (A := fun x : Space => x) (by fun_prop)
  refine h.mono (Measurable.aestronglyMeasurable (by fun_prop)) fun x => ?_
  --> x : Space  ⊢ |(-(x.ofLp k / ‖x‖ ^ 3))| ≤ (‖x‖ ^ 2)⁻¹
  by_cases h0 : x = 0
  --> h0 : x = 0
  · simp [h0]
  --> h0 : ¬x = 0
  have : 0 < ‖x‖ := norm_pos_iff.2 h0
  have h1 : |x k| ≤ ‖x‖ := by simpa using PiLp.norm_apply_le x k
  simp only [abs_neg, abs_div, abs_inv, abs_pow, abs_norm]
  --> ⊢ |x.ofLp k| / ‖x‖ ^ 3 ≤ (‖x‖ ^ 2)⁻¹
  grw [h1]; apply le_of_eq; /-> ⊢ ‖x‖ / ‖x‖ ^ 3 = (‖x‖ ^ 2)⁻¹ -/ field_simp

theorem line_deriv {f : Space → ℝ} {x v : Space} {t : ℝ} (h : DifferentiableAt ℝ f (x+t•v)) :
    HasDerivAt (fun t : ℝ => f (x+t•v)) (pd v f (x+t•v)) t := by
  have := h.hasFDerivAt.comp_hasDerivAt t (((hasDerivAt_id' t).smul_const v).const_add x)
  --> this : HasDerivAt (f ∘ fun x_1 => x + x_1 • v) ((fderiv ℝ f (x + t • v)) (1 • v)) t
  rw [one_smul] at this; /-> this : HasDerivAt (f ∘ fun x_1 => x + x_1 • v) ((fderiv ℝ f (x + t • v)) v) t -/ exact this

theorem wd (k : Fin 3) : WeakDeriv (unit k) (fun x : Space => ‖x‖⁻¹) fun x => -(x k / ‖x‖^3) := by
  refine .of_lines (by fun_prop) (wt3 k) ?_
  --> ⊢ ∀ᵐ (x : Space), (Continuous fun t => ‖x + t • unit k‖⁻¹) ∧ {t | ¬HasDerivAt (fun t => ‖x + t • unit k‖⁻¹) (-((x + t • unit k).ofLp k / ‖x + t • unit k‖ ^ 3)) t}.Countable
  filter_upwards [ae_line_misses (ContinuousLinearMap.id ℝ Space) Function.surjective_id 0 (unit k)] with x hx
  --> x : Space;  hx : ∀ (t : ℝ), (ContinuousLinearMap.id ℝ Space) (x + t • unit k) ≠ 0
  have h (t : ℝ) : HasDerivAt (fun t : ℝ => ‖x+t•unit k‖⁻¹) (-((x+t•unit k) k / ‖x+t•unit k‖^3)) t := by
    have h0 : x+t•unit k ≠ 0 := hx t
    have h1 := pd_norm k h0
    --> h1 : pd (unit k) (fun y => ‖y - 0‖) (x + t • unit k) = ((x + t • unit k).ofLp k - WithLp.ofLp 0 k) / ‖x + t • unit k - 0‖
    simp only [sub_zero, PiLp.zero_apply] at h1
    --> h1 : pd (unit k) (fun y => ‖y‖) (x + t • unit k) = (x + t • unit k).ofLp k / ‖x + t • unit k‖
    refine ((line_deriv (f := fun x => ‖x‖) (differentiableAt_id.norm ℝ h0)).inv (norm_ne_zero_iff.2 h0)).congr_deriv ?_
    --> ⊢ -pd (unit k) (fun x => ‖x‖) (x + t • unit k) / ‖x + t • unit k‖ ^ 2 = -…
    rw [h1]; /-> ⊢ -((x + t • unit k).ofLp k / ‖x + t • unit k‖) / ‖x + t • unit k‖ ^ 2 = … -/ ring
  exact ⟨continuous_iff_continuousAt.2 fun t => (h t).continuousAt, by simp only [h]; /-> ⊢ {t | ¬True}.Countable -/ simp⟩

theorem pd_dir (u : Space → ℝ) (v x : Space) : pd v u x = ∑ k, v k * pd (unit k) u x := by
  have : v = ∑ k, v k • unit k := by ext i; simp [unit, Pi.single_apply]
  conv_lhs => rw [this]
  simp [pd]

theorem poisson0 {u : Space → ℝ} (hu : Test u) : ∫ x, ‖x‖⁻¹ * lap u x = -(4*π) * u 0 := by
  have hi (k) : Integrable fun x : Space => -(x k / ‖x‖^3) * pd (unit k) u x := by
    have := wt3 k
    --> this : Weight fun x => -(x.ofLp k / ‖x‖ ^ 3)
    generalize hw : (fun x : Space => -(x k / ‖x‖^3)) = w at this
    --> w : Space → (fun x => ℝ) k;  hw : (fun x => -(x.ofLp k / ‖x‖ ^ 3)) = w;  this : Weight w
    have : Integrable fun x => w x * pd (unit k) u x := by fun_prop
    subst hw; /-> this : Integrable (fun x => (fun x => -(x.ofLp k / ‖x‖ ^ 3)) x * pd (unit k) u x) volume -/ exact this
  simp only [lap, mul_sum]
  --> ⊢ ∫ (x : Space), ∑ i, ‖x‖⁻¹ * pd (unit i) (pd (unit i) u) x = -(4 * π) * u 0
  rw [integral_finsetSum _ (fun _ _ => by fun_prop)]
  --> ⊢ ∑ i, ∫ (a : Space), ‖a‖⁻¹ * pd (unit i) (pd (unit i) u) a = -(4 * π) * u 0
  simp only [fun k => (wd k).by_parts _ (hu.pd (unit k))]
  --> ⊢ ∑ x, -∫ (x_1 : Space), -(x_1.ofLp x / ‖x_1‖ ^ 3) * pd (unit x) u x_1 = -(4 * π) * u 0
  rw [sum_neg_distrib, ← integral_finsetSum _ fun k _ => hi k, integral_radius_solidAngle (integrable_finsetSum _ fun k _ => hi k)]
  --> ⊢ -∫ (r : ℝ) in Set.Ioi 0, r ^ 2 * ∫ (ω : Space), ∑ i, -((r • ω).ofLp i / ‖r • ω‖ ^ 3) * pd (unit i) u (r • ω) ∂solidAngle = -(4 * π) * u 0
  have hc : Continuous fun p : ℝ × Space => pd p.2 u (p.1 • p.2) :=
    ((hu.smooth.continuous_fderiv (by simp)).comp (by fun_prop)).clm_apply continuous_snd
  obtain ⟨R, R0, hR⟩ := hu.compact.isCompact.isBounded.exists_pos_norm_lt
  --> R : ℝ;  R0 : R > 0;  hR : ∀ x ∈ tsupport u, ‖x‖ < R
  rw [setIntegral_congr_fun (g := fun r : ℝ => -∫ ω, pd ω u (r•ω) ∂solidAngle) measurableSet_Ioi]
  swap
  --> ⊢ Set.EqOn (fun r => …) (fun r => -∫ (ω : Space), pd ω u (r • ω) ∂solidAngle) (Set.Ioi 0)
  · intro r (hr : 0 < r)
    --> r : ℝ;  hr : 0 < r
    --> ⊢ (fun r => r ^ 2 * ∫ (ω : Space), ∑ i, -((r • ω).ofLp i / ‖r • ω‖ ^ 3) * pd (unit i) u (r • ω) ∂solidAngle) r = (fun r => -∫ (ω : Space), pd ω u (r • ω) ∂solidAngle) r
    simp only [← integral_const_mul, ← integral_neg]
    --> ⊢ ∫ (a : Space), r ^ 2 * ∑ x, -((r • a).ofLp x / ‖r • a‖ ^ 3) * pd (unit x) u (r • a) ∂solidAngle = ∫ (a : Space), -pd a u (r • a) ∂solidAngle
    refine solidAngle_congr fun ω h => ?_
    --> ω : Space;  h : ‖ω‖ = 1
    --> ⊢ r ^ 2 * ∑ x, -((r • ω).ofLp x / ‖r • ω‖ ^ 3) * pd (unit x) u (r • ω) = -pd ω u (r • ω)
    rw [pd_dir u ω]; simp only [norm_smul, h, norm_of_nonneg hr.le, Fin.sum_univ_three, PiLp.smul_apply, smul_eq_mul]
    --> ⊢ r ^ 2 * (-(r * ω.ofLp 0 / (r * 1) ^ 3) * pd (unit 0) u (r • ω) + -(r * ω.ofLp 1 / (r * 1) ^ 3) * pd (unit 1) u (r • ω) + -(r * ω.ofLp 2 / (r * 1) ^ 3) * pd (unit 2) u (r • ω)) = -(ω.ofLp 0 * pd (unit 0) u (r • ω) + ω.ofLp 1 * pd (unit 1) u (r • ω) + ω.ofLp 2 * pd (unit 2) u (r • ω))
    field_simp; /-> ⊢ -(ω.ofLp 0 * pd (unit 0) u (r • ω)) + -(ω.ofLp 1 * pd (unit 1) u (r • ω)) + -(ω.ofLp 2 * pd (unit 2) u (r • ω)) = … -/ ring
  --> ⊢ -∫ (x : ℝ) in Set.Ioi 0, -∫ (ω : Space), pd ω u (x • ω) ∂solidAngle ∂volume = -(4 * π) * u 0
  have out (r : ℝ) (hr : R ≤ r) (ω : Space) (h : ‖ω‖ = 1) : r•ω ∉ tsupport u := fun hh => by
    --> r : ℝ;  hr : R ≤ r;  ω : Space;  h : ‖ω‖ = 1;  hh : r • ω ∈ tsupport u  ⊢ False
    have := hR _ hh; rw [norm_smul, h, norm_of_nonneg (by linarith)] at this; /-> this : r * 1 < R -/ linarith
  rw [integral_neg, neg_neg, setIntegral_eq_of_subset_of_forall_diff_eq_zero (s := Set.Ioc 0 R) measurableSet_Ioi Set.Ioc_subset_Ioi_self]
  swap
  --> ⊢ ∀ x ∈ Set.Ioi 0 \ Set.Ioc 0 R, ∫ (ω : Space), pd ω u (x • ω) ∂solidAngle = 0
  · intro r hr
    --> r : ℝ;  hr : r ∈ Set.Ioi 0 \ Set.Ioc 0 R  ⊢ ∫ (ω : Space), pd ω u (r • ω) ∂solidAngle = 0
    rw [solidAngle_congr (g := fun _ => 0), integral_zero]
    --> ⊢ ∀ (ω : Space), ‖ω‖ = 1 → pd ω u (r • ω) = 0
    intro ω h
    --> ω : Space;  h : ‖ω‖ = 1
    simp [pd, fderiv_of_notMem_tsupport ℝ (out r (not_le.1 fun h => hr.2 ⟨hr.1, h⟩).le ω h)]
  --> ⊢ ∫ (x : ℝ) in Set.Ioc 0 R, ∫ (ω : Space), pd ω u (x • ω) ∂solidAngle ∂volume = -(4 * π) * u 0
  have hs : ∀ᵐ ω ∂solidAngle, ω ∈ Metric.sphere (0:Space) 1 := by
    unfold solidAngle
    --> ⊢ ∀ᵐ (ω : Space) ∂Measure.map (fun p => direction p.1 p.2) (Sphere.angles.withDensity fun p => ENNReal.ofReal (sin p.1)), ω ∈ Metric.sphere 0 1
    exact (ae_map_iff (by fun_prop) Metric.isClosed_sphere.measurableSet).2 (.of_forall fun p => by simp [Sphere.norm_direction])
  rw [integral_integral_swap, solidAngle_congr (g := fun _ => -u 0)]
  --> ⊢ ∫ (ω : Space), -u 0 ∂solidAngle = -(4 * π) * u 0
  · rw [integral_solidAngle continuous_const]; simp; /-> ⊢ (1 + 1) * ((π + π) * u 0) = 4 * π * u 0 -/ ring
  --> ⊢ ∀ (ω : Space), ‖ω‖ = 1 → ∫ (x : ℝ) in Set.Ioc 0 R, pd ω u (x • ω) ∂volume = -u 0
  · intro ω h
    --> ω : Space;  h : ‖ω‖ = 1
    rw [← intervalIntegral.integral_of_le R0.le, intervalIntegral.integral_eq_sub_of_hasDerivAt (f := fun r : ℝ => u (r•ω))]
    --> ⊢ u (R • ω) - u (0 • ω) = -u 0
    · simp [image_eq_zero_of_notMem_tsupport (out R le_rfl ω h)]
    --> ⊢ ∀ x ∈ Set.uIcc 0 R, HasDerivAt (fun r => u (r • ω)) (pd ω u (x • ω)) x
    · intro r _; /-> r : ℝ;  a✝ : r ∈ Set.uIcc 0 R  ⊢ HasDerivAt (fun r => u (r • ω)) (pd ω u (r • ω)) r -/ simpa using line_deriv (f := u) (x := 0) (v := ω) (t := r) (hu.smooth.differentiable (by simp) _)
    --> ⊢ IntervalIntegrable (fun x => pd ω u (x • ω)) volume 0 R
    · exact (hc.comp (continuous_id.prodMk continuous_const)).intervalIntegrable _ _
  --> ⊢ Integrable (Function.uncurry fun x ω => pd ω u (x • ω)) ((volume.restrict (Set.Ioc 0 R)).prod solidAngle)
  · rw [← Measure.restrict_eq_self_of_ae_mem hs, Measure.prod_restrict]
    --> ⊢ Integrable … ((volume.prod solidAngle).restrict (Set.Ioc 0 R ×ˢ Metric.sphere 0 1))
    exact (hc.continuousOn.integrableOn_compact (isCompact_Icc.prod (isCompact_sphere 0 1))).mono_set (Set.prod_mono Set.Ioc_subset_Icc_self le_rfl)

theorem test_sh {u : Space → ℝ} (hu : Test u) (c : Space) : Test fun y => u (y-c) :=
  hu.comp (Proper.id.sub_const c) (by fun_prop)

theorem poisson {u : Space → ℝ} (hu : Test u) (x : Space) : ∫ y, lap u y / ‖x-y‖ = -(4*π) * u x := by
  have h := poisson0 (test_sh hu (-x))
  --> h : ∫ (x_1 : Space), ‖x_1‖⁻¹ * lap (fun y => u (y - -x)) x_1 = -(4 * π) * u (0 - -x)
  have e (v) (f : Space → ℝ) : pd v (fun y => f (y - -x)) = fun y => pd v f (y - -x) := funext fun _ => pd_translate _
  simp only [lap, e] at h
  --> h : ∫ (x_1 : Space), ‖x_1‖⁻¹ * ∑ x_2, pd (unit x_2) (pd (unit x_2) u) (x_1 - -x) = -(4 * π) * u (0 - -x)
  rw [← integral_add_right_eq_self _ x]
  --> ⊢ ∫ (x_1 : Space), lap u (x_1 + x) / ‖x - (x_1 + x)‖ ∂volume = -(4 * π) * u x
  simpa [lap, div_eq_inv_mul] using h

theorem hminus {s u : Space → ℝ} (hs : Trial s) (hu : Trial u) :
    2*(∫ x, s x * u x) - (∫ x, ∫ y, s x * s y / ‖x-y‖)/(4*π) ≤ ∫ x, gradSq u x := by
  obtain ⟨F, hF⟩ := hu.exists_approximates
  --> F : ℕ → Space → ℝ;  hF : Approximates F u
  refine le_of_tendsto_of_tendsto' (((hF.value.integral_mul (V := s) (by fun_prop)).const_mul 2).sub_const _) hF.gradSq.integral fun n => ?_
  --> n : ℕ  ⊢ (2 * ∫ (x : Space), s x * F n x) - … ≤ ∫ (x : Space), gradSq (F n) x
  have hv := hF.test n
  --> hv : Test (F n)
  generalize F n = v at hv
  --> v : Space → ℝ;  hv : Test v  ⊢ (2 * ∫ (x : Space), s x * v x) - … ≤ ∫ (x : Space), gradSq v x
  have h := coulomb_tangent_le (g := fun x => -lap v x) hs.rapid (by unfold lap; /-> ⊢ Rapid fun x => -∑ k, pd (unit k) (pd (unit k) v) x -/ fun_prop)
  --> h : (2 * ∫ (x : Space) (y : Space), s x * -lap v y / ‖x - y‖) - ∫ (x : Space) (y : Space), -lap v x * -lap v y / ‖x - y‖ ≤ ∫ (x : Space) (y : Space), s x * s y / ‖x - y‖
  have e (a : ℝ) (x) : ∫ y, a * -lap v y / ‖x-y‖ = 4*π*(a*v x) := by
    simp only [mul_div_assoc, neg_div, integral_const_mul, integral_neg, poisson hv]; /-> ⊢ a * -(-(4 * π) * v x) = 4 * π * (a * v x) -/ ring
  simp only [e, integral_const_mul] at h
  --> h : 2 * (4 * π * ∫ (a : Space), s a * v a) - 4 * π * ∫ (a : Space), -lap v a * v a ≤ …
  have e2 : ∫ x, -lap v x * v x = ∫ x, gradSq v x := by
    simp only [lap, gradSq, neg_mul, integral_neg, sum_mul, sq]
    --> ⊢ -∫ (a : Space), ∑ i, pd (unit i) (pd (unit i) v) a * v a = ∫ (x : Space), ∑ x_1, pd (unit x_1) v x * pd (unit x_1) v x
    simp (disch := fun_prop) only [integral_finsetSum]
    --> ⊢ -∑ i, ∫ (a : Space), pd (unit i) (pd (unit i) v) a * v a = ∑ i, ∫ (a : Space), pd (unit i) v a * pd (unit i) v a
    rw [← sum_neg_distrib]
    --> ⊢ ∑ x, -∫ (a : Space), pd (unit x) (pd (unit x) v) a * v a = …
    exact sum_congr rfl fun k _ => (by_parts (by fun_prop) hv.trial _).symm
  rw [e2] at h
  --> h : … - 4 * π * ∫ (x : Space), gradSq v x ≤ …
  rw [sub_le_comm, le_div_iff₀ (by positivity)]; /-> ⊢ ((2 * ∫ (x : Space), s x * v x) - ∫ (x : Space), gradSq v x) * (4 * π) ≤ ∫ (x : Space) (y : Space), s x * s y / ‖x - y‖ -/ linarith

def TS : Submodule ℝ (Space → ℝ) where
  carrier := {f | Trial f}
  add_mem' {f g} (a : Trial f) (b : Trial g) := by show Trial fun x => f x + g x; fun_prop
  zero_mem' := isSubspace_trial.zero
  smul_mem' c f (a : Trial f) := by show Trial fun x => c * f x; fun_prop
def fn (u : TS) : Space → ℝ := u.1
@[fun_prop] theorem tr (u : TS) : Trial (fn u) := u.2
@[fun_prop] theorem ra (u : TS) : Rapid (fn u) := (tr u).rapid
@[simp] theorem fn_smul (c : ℝ) (u : TS) (x) : fn (c•u) x = c * fn u x := rfl
@[simp] theorem fn_sum (s : Finset ℕ) (u : ℕ → TS) (x) : fn (∑ i ∈ s, u i) x = ∑ i ∈ s, fn (u i) x := by simp [fn]
abbrev BF := TS →ₗ[ℝ] TS →ₗ[ℝ] ℝ
def mkB {Q : (Space → ℝ) → (Space → ℝ) → ℝ} (h : IsForm Trial Q) : BF :=
  have a (u v w : TS) : Q (fn u) (fn (v+w)) = Q (fn u) (fn v) + Q (fn u) (fn w) := by
    simpa [fn] using h.linear _ (tr u) 1 _ _ (tr v) (tr w)
  have b (c : ℝ) (u v : TS) : Q (fn u) (fn (c•v)) = c * Q (fn u) (fn v) := by
    have z : Q u.1 0 = 0 := by simpa [fn] using a u 0 0
    simpa [fn, z] using h.linear _ (tr u) c _ _ (tr v) (tr 0)
  have s (u v : TS) := h.symm _ _ (tr u) (tr v)
  LinearMap.mk₂ ℝ (fun u v => Q (fn u) (fn v)) (fun u v w => by rw [s, a, s w, s w]) (fun c u v => by rw [s, b, s]; rfl) a b
def Sy (B : BF) := ∀ u v, B u v = B v u
theorem sy_mk {Q} (h : IsForm Trial Q) : Sy (mkB h) := fun u v => h.symm _ _ (tr u) (tr v)
def II : BF := mkB (Q := fun f g => ∫ x, f x * g x) (by simpa using isForm_potential (W := fun _ : Space => 1) (by fun_prop))
def Pot (W : Space → ℝ) (h : Weight W) : BF := mkB (isForm_potential h)
def TT : BF := mkB (isL2Form_form₁ (v := fun _ => 0) (by fun_prop)).1
def Co : BF := mkB (Q := fun f g => ∫ x, ∫ y, f x * g y / ‖x-y‖) ⟨isSubspace_trial,
  fun f g a b => (posKernel_coulomb (u := fn) ra).symm ⟨f,a⟩ ⟨g,b⟩, fun f a t g h b c => by
    --> ⊢ ∫ (x : Space) (y : Space), f x * (t • g + h) y / ‖x - y‖ = (t * ∫ (x : Space) (y : Space), f x * g y / ‖x - y‖) + ∫ (x : Space) (y : Space), f x * h y / ‖x - y‖
    have i {g} (b : Trial g) := Electrostatics.integrable a.rapid b.rapid
    --> i : ∀ {g : Space → ℝ}, Trial g → Integrable (fun p => f p.1 * g p.2 / ‖p.1 - p.2‖) volume
    beta_reduce
    rw [← integral_prod _ (i b), ← integral_prod _ (i c), ← integral_prod _ (i (isSubspace_trial.closed t g h b c)), ← integral_const_mul, ← Measure.volume_eq_prod, ← integral_add ((i b).const_mul t) (i c)]
    --> ⊢ ∫ (z : Space × Space), f z.1 * (t • g + h) z.2 / ‖z.1 - z.2‖ ∂volume = ∫ (a : Space × Space), t * (f a.1 * g a.2 / ‖a.1 - a.2‖) + f a.1 * h a.2 / ‖a.1 - a.2‖
    congr 1; ext p; simp; /-> p : Space × Space  ⊢ f p.1 * (t * g p.2 + h p.2) / ‖p.1 - p.2‖ = t * (f p.1 * g p.2 / ‖p.1 - p.2‖) + f p.1 * h p.2 / ‖p.1 - p.2‖ -/ ring⟩
theorem II_eq (u v) : II u v = ∫ x, fn u x * fn v x := rfl
theorem II_sq (u) : II u u = ∫ x, fn u x ^ 2 := by simp only [II_eq, sq]
theorem Pot_eq (W h u v) : Pot W h u v = ∫ x, W x * (fn u x * fn v x) := rfl
theorem TT_eq (u v) : TT u v = ∑ k, (∫ x, pd (unit k) (fn u) x * pd (unit k) (fn v) x)/2 :=
  (form₁_eq (V := fun _ => 0) (by fun_prop) (tr u) (tr v)).trans (by simp)
theorem TT_self (u) : TT u u = (∫ x, gradSq (fn u) x)/2 :=
  (form₁_self (V := fun _ => 0) (by fun_prop) (tr u)).trans (by simp)
theorem II_s : Sy II := sy_mk _
theorem TT_s : Sy TT := sy_mk _
theorem Co_s : Sy Co := sy_mk _
theorem Pot_s (W h) : Sy (Pot W h) := sy_mk _
theorem hm (s u : TS) : 2*II s u - Co s s/(2*π) ≤ TT u u := by
  have : 2*II ((2:ℝ)•s) u - Co ((2:ℝ)•s) ((2:ℝ)•s)/(4*π) ≤ _ := hminus (tr ((2:ℝ)•s)) (tr u)
  --> this : 2 * (II (2 • s)) u - (Co (2 • s)) (2 • s) / (4 * π) ≤ ∫ (x : Space), gradSq (fn u) x
  simp only [map_smul, LinearMap.smul_apply, smul_eq_mul] at this
  --> this : 2 * (2 * (II s) u) - 2 * (2 * (Co s) s) / (4 * π) ≤ ∫ (x : Space), gradSq (fn u) x
  rw [TT_self]; /-> ⊢ 2 * (II s) u - (Co s) s / (2 * π) ≤ (∫ (x : Space), gradSq (fn u) x) / 2 -/ linear_combination this/2

def lin (n : ℕ) (c : ℕ → ℝ) (f : ℕ → TS) : TS := ∑ i ∈ range n, c i • f i
theorem fn_lin (n c f x) : fn (lin n c f) x = ∑ i ∈ range n, c i * fn (f i) x := by simp [lin]
theorem linL (B : BF) (n c f v) : B (lin n c f) v = ∑ i ∈ range n, c i * B (f i) v := by simp [lin]
theorem linR (B : BF) (n c f v) : B v (lin n c f) = ∑ i ∈ range n, c i * B v (f i) := by simp [lin]
theorem linQ (B : BF) (n c f g) : B (lin n c f) (lin n c g) = quad n (fun i j => B (f i) (g j)) c := by
  rw [linL]; simp only [linR, quad, mul_sum]; congr! 2; /-> a✝¹ : x✝¹ ∈ range n;  a✝ : x✝ ∈ range n  ⊢ c x✝¹ * (c x✝ * (B (f x✝¹)) (g x✝)) = c x✝¹ * (B (f x✝¹)) (g x✝) * c x✝ -/ ring
theorem lin_lin (k n b) (C : ℕ → ℕ → ℝ) (f) : lin k b (fun i => lin n (C i) f) = lin n (fun p => ∑ i ∈ range k, b i * C i p) f := by
  simp only [lin, smul_sum, sum_smul, smul_smul]; /-> ⊢ ∑ i ∈ range k, ∑ x ∈ range n, (b i * C i x) • f x = ∑ x ∈ range n, ∑ i ∈ range k, (b i * C i x) • f x -/ exact sum_comm
theorem lin_scatter {n m : ℕ} {ix : ℕ → ℕ} (h : ∀ r < m, ix r < n) (y : ℕ → ℝ) (f) :
    lin n (fun p => ∑ r ∈ range m, if ix r = p then y r else 0) f = lin m y (fun r => f (ix r)) := by
  simp only [lin, sum_smul]; rw [sum_comm]
  --> ⊢ ∑ y_1 ∈ range m, ∑ x ∈ range n, (if ix y_1 = x then y y_1 else 0) • f x = ∑ x ∈ range m, y x • f (ix x)
  exact sum_congr rfl fun r hr => by simp [h r (mem_range.1 hr)]
theorem quad_cg {n A B} (x) (h : ∀ i < n, ∀ j < n, A i j = B i j) : quad n A x = quad n B x :=
  sum_congr rfl fun i hi => sum_congr rfl fun j hj => by rw [h i (mem_range.1 hi) j (mem_range.1 hj)]

section
variable {X : Type*} [MeasureSpace X] {f g : X → ℝ} {a b : ℝ}
def Ev (f : X → ℝ) (a : ℝ) := Integrable f ∧ ∫ x, f x = a
theorem ev (h : Integrable f) : Ev f (∫ x, f x) := ⟨h, rfl⟩
theorem Ev.cg (h : Ev f a) (e : ∀ x, g x = f x) : Ev g a := by rwa [funext e]
theorem Ev.add (h : Ev f a) (k : Ev g b) : Ev (fun x => f x + g x) (a+b) := ⟨h.1.add k.1, by rw [integral_add h.1 k.1, h.2, k.2]⟩
theorem Ev.mul (h : Ev f a) (c : ℝ) : Ev (fun x => c * f x) (c*a) := ⟨h.1.const_mul c, by rw [integral_const_mul, h.2]⟩
theorem Ev.fsum {ι} (s : Finset ι) {f : ι → X → ℝ} {a : ι → ℝ} (h : ∀ i ∈ s, Ev (f i) (a i)) : Ev (fun x => ∑ i ∈ s, f i x) (∑ i ∈ s, a i) :=
  ⟨integrable_finsetSum _ fun i hi => (h i hi).1, by rw [integral_finsetSum _ fun i hi => (h i hi).1]; exact sum_congr rfl fun i hi => (h i hi).2⟩
theorem Ev.sum {n} {f : ℕ → X → ℝ} {a : ℕ → ℝ} (c : ℕ → ℝ) (h : ∀ i < n, Ev (f i) (a i)) : Ev (fun x => ∑ i ∈ range n, c i * f i x) (∑ i ∈ range n, c i * a i) :=
  .fsum _ fun i hi => (h i (mem_range.1 hi)).mul _
theorem Ev.le (h : Ev f a) (k : Ev g b) (e : ∀ᵐ x, f x ≤ g x) : a ≤ b := by
  rw [← h.2, ← k.2]; exact integral_mono_ae h.1 k.1 e
theorem Ev.bil {n} {w : X → ℝ} {f : ℕ → X → ℝ} {A : ℕ → ℕ → ℝ} (h : ∀ i < n, ∀ j < n, Ev (fun x => w x * (f i x * f j x)) (A i j)) (c d : ℕ → ℝ) :
    Ev (fun x => w x * ((∑ i ∈ range n, c i * f i x) * ∑ i ∈ range n, d i * f i x)) (∑ i ∈ range n, c i * ∑ j ∈ range n, d j * A i j) :=
  (Ev.sum c fun i hi => Ev.sum d (h i hi)).cg fun x => by rw [sum_mul_sum]; simp only [mul_sum]; congr! 2; /-> a✝¹ : x✝¹ ∈ range n;  a✝ : x✝ ∈ range n  ⊢ w x * (c x✝¹ * f x✝¹ x * (d x✝ * f x✝ x)) = c x✝¹ * (d x✝ * (w x * (f x✝¹ x * f x✝ x))) -/ ring
theorem quad_eq (n A c) : quad n A c = ∑ i ∈ range n, c i * ∑ j ∈ range n, c j * A i j := by
  simp only [quad, mul_sum]; congr! 2; ring
end
theorem nsq (x y : Space) : ‖x-y‖^2 = ∑ k, (x k - y k)^2 := by simp [EuclideanSpace.real_norm_sq_eq]
end AD
end
end

-- Module Ints
section
noncomputable section
namespace AD
open QM Real Finset Numerics
def RR (a : ℕ) : Space := !₂[nX a 0, nX a 1, nX a 2]
theorem RR_k (a) (k : Fin 3) : RR a k = nX a k := by fin_cases k <;> rfl
theorem RR15 : RR 15 = 0 := by ext k; /-> k : Fin 3  ⊢ (RR 15).ofLp k = WithLp.ofLp 0 k -/ simp [RR_k, nX]
theorem nuc_eq : nuclei = nucleiOf 15 nZ nX := rfl
theorem dX_eq (a b k) : dX a b k = nX a k - nX b k := by unfold dX; /-> ⊢ (if a = b then 0 else nX a k - nX b k) = nX a k - nX b k -/ split_ifs with h <;> simp [*]
theorem dS_eq (a b) : dS a b = ‖RR a - RR b‖^2 := by simp [nsq, dS, dX_eq, RR_k, Fin.sum_univ_three]
theorem pos_pos (x) : 0 < pos x := lt_max_of_lt_right (by norm_num)
def dg (l : ℕ) : Fin 3 → ℕ := fun k => dig l k
def GG (a : ℝ) (h : 0 < a) (A l : ℕ) : TS := ⟨gto a (RR A) (dg l), trial_gto h⟩
theorem fn_GG (a h A l) : fn (GG a h A l) = gto a (RR A) (dg l) := rfl
theorem tri_int {a b c : ℝ} (h : 0 < a+b+c) (A B C l m) : Integrable fun x => exp (-c*‖x-C‖^2) * (gto a A l x * gto b B m x) := by
  have h1 := tempered_gto (a := 0) (A := A) (l := l) le_rfl
  --> h1 : Tempered (gto 0 A l)
  have h2 := tempered_gto (a := 0) (A := B) (l := m) le_rfl
  --> h2 : Tempered (gto 0 B m)
  refine (((Trial.gaussian (Proper.id.sub_const ((a+b+c)⁻¹•(a•A+b•B+c•C))) h).tempered_mul (h1.mul h2)).integrable.const_mul (exp (-(a*b*‖A-B‖^2+a*c*‖A-C‖^2+b*c*‖B-C‖^2)/(a+b+c)))).congr (.of_forall fun x => ?_)
  --> x : Space
  --> ⊢ (fun x => rexp (-(a * b * ‖A - B‖ ^ 2 + a * c * ‖A - C‖ ^ 2 + b * c * ‖B - C‖ ^ 2) / (a + b + c)) * (gto 0 A l x * gto 0 B m x * rexp (-(a + b + c) * ‖x - (a + b + c)⁻¹ • (a • A + b • B + c • C)‖ ^ 2))) x = … x
  have e : exp (-c*‖x-C‖^2) * exp (-a*‖x-A‖^2) * exp (-b*‖x-B‖^2) = exp (-(a*b*‖A-B‖^2+a*c*‖A-C‖^2+b*c*‖B-C‖^2)/(a+b+c)) * exp (-(a+b+c)*‖x-(a+b+c)⁻¹•(a•A+b•B+c•C)‖^2) := by
    simp only [← exp_add, nsq, Fin.sum_univ_three, PiLp.smul_apply, PiLp.add_apply, smul_eq_mul]; congr 1; field_simp; ring
  simp only [gto, neg_zero, zero_mul, exp_zero]
  --> ⊢ … * ((∏ x_1, (x.ofLp x_1 - A.ofLp x_1) ^ l x_1) * 1 * ((∏ x_1, (x.ofLp x_1 - B.ofLp x_1) ^ m x_1) * 1) * …) = rexp (-c * ‖x - C‖ ^ 2) * ((∏ x_1, (x.ofLp x_1 - A.ofLp x_1) ^ l x_1) * rexp (-a * ‖x - A‖ ^ 2) * ((∏ x_1, (x.ofLp x_1 - B.ofLp x_1) ^ m x_1) * rexp (-b * ‖x - B‖ ^ 2)))
  linear_combination -(∏ k, (x k - A k)^l k) * (∏ k, (x k - B k)^m k) * e
theorem ex1_eq (i h u v) : ex1 i h u = qm_expansion i 0 0 h u v ∧ ex1 i h u = qm_expansion 0 i 0 h v u := by
  have a (i t) : qm_expansion i 0 t h u 0 = qm_expansion i 0 t h u v ∧ qm_expansion i 0 t h u 0 = qm_expansion 0 i t h v u := by
    induction i generalizing t with
    --> ⊢ qm_expansion 0 0 t h u 0 = qm_expansion 0 0 t h u v ∧ qm_expansion 0 0 t h u 0 = qm_expansion 0 0 t h v u
    | zero => simp [qm_expansion]
    --> ih : ∀ (t : ℕ), qm_expansion i 0 t h u 0 = qm_expansion i 0 t h u v ∧ qm_expansion i 0 t h u 0 = qm_expansion 0 i t h v u
    --> ⊢ qm_expansion (i + 1) 0 t h u 0 = qm_expansion (i + 1) 0 t h u v ∧ qm_expansion (i + 1) 0 t h u 0 = qm_expansion 0 (i + 1) t h v u
    | succ i ih => simp only [Gaussian.expansion_left, Gaussian.expansion_right, ← fun t => (ih t).1, ← fun t => (ih t).2, and_self]
  suffices e : ex1 i h u = qm_expansion i 0 0 h u 0 by rw [e]; /-> e : ex1 i h u = qm_expansion i 0 0 h u 0  ⊢ qm_expansion i 0 0 h u 0 = qm_expansion i 0 0 h u v ∧ qm_expansion i 0 0 h u 0 = qm_expansion 0 i 0 h v u -/ exact a ..
  unfold ex1; /-> ⊢ (if i = 1 then u else if i = 2 then u * u + h else if i = 3 then u * (u * u + 3 * h) else qm_expansion i 0 0 h u 0) = qm_expansion i 0 0 h u 0 -/ split_ifs <;> subst_vars <;> first | rfl | (simp [qm_expansion] <;> ring)
theorem tri_ev {a b c : ℝ} (h : 0 < a+b+c) (A B C l m) :
    Ev (fun x => exp (-c*‖x-RR C‖^2) * (gto a (RR A) (dg l) x * gto b (RR B) (dg m) x)) (tri a A l b B m c C) := by
  refine ⟨tri_int h .., ?_⟩
  --> ⊢ ∫ (x : Space), … x = tri a A l b B m c C
  have g (x) : exp (-c*‖x-RR C‖^2) = gto c (RR C) 0 x := by simp [gto]
  simp only [g, gto_triple h]
  --> ⊢ ∏ x, qm_triple a ((RR A).ofLp x) (dg l x) b ((RR B).ofLp x) (dg m x) c ((RR C).ofLp x) (0 x) = tri a A l b B m c C
  unfold tri; generalize hpf : pref a A b B c C = pf; unfold tri2; extract_lets q E z
  --> pf : ℝ;  hpf : pref a A b B c C = pf;  q : ℝ;  E : ℕ → ℝ;  z : ℝ
  --> ⊢ … = if z = 0 then 0 else pf * E 0 * E 1 * z
  replace hpf : pf = exp (-(a*(b*dS A B+c*dS A C)+b*c*dS B C)*q) * √(π*q)^3 := hpf.symm
  have e (k : ℕ) : qm_triple a (nX A k) (dig l k) b (nX B k) (dig m k) c (nX C k) 0 = exp (-(a*b*dX A B k^2+a*c*dX A C k^2+b*c*dX B C k^2)*q) * √(π*q) * E k := by
    simp only [qm_triple, E, q, dX_eq, mul_one_div]; congr 1
    simp only [zero_add, sum_range_one, Nat.choose_self, Nat.cast_one, Nat.sub_self, pow_zero, one_mul, add_zero]
    split_ifs with h0 h1 h2
    --> h0 : dig l k + dig m k = 0
    --> ⊢ qm_expansion (dig l k) (dig m k) 0 (1 / (2 * (a + b + c))) ((a * nX A k + b * nX B k + c * nX C k) / (a + b + c) - nX A k) ((a * nX A k + b * nX B k + c * nX C k) / (a + b + c) - nX B k) = 1
    · rw [show dig l k = 0 by omega, show dig m k = 0 by omega, qm_expansion]; simp
    --> h0 : ¬dig l k + dig m k = 0;  h1 : dig m k = 0
    --> ⊢ qm_expansion (dig l k) (dig m k) 0 (1 / (2 * (a + b + c))) ((a * nX A k + b * nX B k + c * nX C k) / (a + b + c) - nX A k) ((a * nX A k + b * nX B k + c * nX C k) / (a + b + c) - nX B k) = ex1 (dig l k) (1 / (a + b + c) / 2) ((b * (nX B k - nX A k) + c * (nX C k - nX A k)) / (a + b + c))
    · rw [h1, ← (ex1_eq ..).1]; /-> ⊢ ex1 (dig l k) (1 / (2 * (a + b + c))) … = … -/ congr 1 <;> field_simp <;> ring
    --> h0 : ¬dig l k + dig m k = 0;  h1 : ¬dig m k = 0;  h2 : dig l k = 0
    --> ⊢ qm_expansion (dig l k) (dig m k) 0 (1 / (2 * (a + b + c))) ((a * nX A k + b * nX B k + c * nX C k) / (a + b + c) - nX A k) ((a * nX A k + b * nX B k + c * nX C k) / (a + b + c) - nX B k) = ex1 (dig m k) (1 / (a + b + c) / 2) ((a * (nX A k - nX B k) + c * (nX C k - nX B k)) / (a + b + c))
    · rw [h2, ← (ex1_eq ..).2]; /-> ⊢ ex1 (dig m k) (1 / (2 * (a + b + c))) … = … -/ congr 1 <;> field_simp <;> ring
    --> h0 : ¬dig l k + dig m k = 0;  h1 : ¬dig m k = 0;  h2 : ¬dig l k = 0
    --> ⊢ qm_expansion (dig l k) (dig m k) 0 (1 / (2 * (a + b + c))) ((a * nX A k + b * nX B k + c * nX C k) / (a + b + c) - nX A k) ((a * nX A k + b * nX B k + c * nX C k) / (a + b + c) - nX B k) = qm_expansion (dig l k) (dig m k) 0 (1 / (a + b + c) / 2) ((b * (nX B k - nX A k) + c * (nX C k - nX A k)) / (a + b + c)) ((a * (nX A k - nX B k) + c * (nX C k - nX B k)) / (a + b + c))
    · congr 1 <;> field_simp <;> ring
  simp only [RR_k, dg, Pi.zero_apply, e, prod_mul_distrib, ← exp_sum]
  --> ⊢ (rexp (∑ x, -(a * b * dX A B ↑x ^ 2 + a * c * dX A C ↑x ^ 2 + b * c * dX B C ↑x ^ 2) * q) * ∏ x, √(π * q)) * ∏ x, E ↑x = …
  simp only [Fin.prod_univ_three, Fin.sum_univ_three, Fin.val_zero, Fin.val_one, Fin.val_two]
  --> ⊢ rexp (-(a * b * dX A B 0 ^ 2 + a * c * dX A C 0 ^ 2 + b * c * dX B C 0 ^ 2) * q + -(a * b * dX A B 1 ^ 2 + a * c * dX A C 1 ^ 2 + b * c * dX B C 1 ^ 2) * q + -(a * b * dX A B 2 ^ 2 + a * c * dX A C 2 ^ 2 + b * c * dX B C 2 ^ 2) * q) * (√(π * q) * √(π * q) * √(π * q)) * (E 0 * E 1 * E 2) = …
  split_ifs with h0
  --> h0 : z = 0
  --> ⊢ rexp (-(a * b * dX A B 0 ^ 2 + a * c * dX A C 0 ^ 2 + b * c * dX B C 0 ^ 2) * q + -(a * b * dX A B 1 ^ 2 + a * c * dX A C 1 ^ 2 + b * c * dX B C 1 ^ 2) * q + -(a * b * dX A B 2 ^ 2 + a * c * dX A C 2 ^ 2 + b * c * dX B C 2 ^ 2) * q) * (√(π * q) * √(π * q) * √(π * q)) * (E 0 * E 1 * E 2) = 0
  · simp [show E 2 = 0 from h0]
  --> h0 : ¬z = 0  ⊢ … = pf * E 0 * E 1 * z
  · simp only [hpf, dS, z]; generalize √(π*q) = w; /-> w : ℝ  ⊢ … * (w * w * w) * (E 0 * E 1 * E 2) = rexp (-(a * (b * (dX A B 0 ^ 2 + dX A B 1 ^ 2 + dX A B 2 ^ 2) + c * (dX A C 0 ^ 2 + dX A C 1 ^ 2 + dX A C 2 ^ 2)) + b * c * (dX B C 0 ^ 2 + dX B C 1 ^ 2 + dX B C 2 ^ 2)) * q) * w ^ 3 * E 0 * E 1 * E 2 -/ ring_nf
theorem II_GG (a ha A l b hb B m) : II (GG a ha A l) (GG b hb B m) = tri a A l b B m 0 0 := by
  simpa [II_eq, fn_GG] using (tri_ev (a := a) (b := b) (c := 0) (by linarith) A B 0 l m).2
theorem TT_GG (a ha A l b hb B m) : TT (GG a ha A l) (GG b hb B m) = kine a A l b B m := by
  simp only [TT_eq, fn_GG, gto_slopes (add_pos ha hb), kine, sum_range, prod_range, RR_k, dg, Fin.val_inj]
theorem Co_GG (a ha A l b hb B m) : Co (GG a ha A l) (GG b hb B m) = coul a A l b B m := by
  have h := gto_repulsion (a := a) (b := 0) (c := b) (d := 0) (A := RR A) (B := RR A) (C := RR B) (D := RR B) (l := dg l) (n := dg m) (m := 0) (o := 0) (by linarith) (by linarith)
  have g (C x) : gto 0 C 0 x = 1 := by simp [gto]
  have p (a C) (h : 0 < a) : productCentre a C 0 C = C := by ext k; /-> k : Fin 3  ⊢ (productCentre a C 0 C).ofLp k = C.ofLp k -/ simp [productCentre, h.ne']
  simp only [g, mul_one, add_zero, p a _ ha, p b _ hb] at h
  --> h : ∫ (x : Space) (y : Space), gto a (RR A) (dg l) x * gto b (RR B) (dg m) y / ‖x - y‖ = 2 * π ^ 2 * √(π / (a + b)) / (a * b) * hermiteSum a (RR A) (dg l) 0 (RR A) 0 fun t => hermiteSum b (RR B) (dg m) 0 (RR B) 0 fun s => (-1) ^ (s 0 + s 1 + s 2) * hermiteCoulomb 0 (a * b / (a + b)) (t + s) (RR A - RR B)
  refine h.trans ?_
  --> ⊢ (2 * π ^ 2 * √(π / (a + b)) / (a * b) * hermiteSum a (RR A) (dg l) 0 (RR A) 0 fun t => hermiteSum b (RR B) (dg m) 0 (RR B) 0 fun s => (-1) ^ (s 0 + s 1 + s 2) * hermiteCoulomb 0 (a * b / (a + b)) (t + s) (RR A - RR B)) = coul a A l b B m
  have i (c x y : ℝ) : (if c = 0 then 0 else c*x*y) = c*x*y := by split_ifs <;> simp [*]
  simp only [coul, i]; congr 1
  simp only [hermiteSum, mul_sum]
  iterate 6 refine sum_congr rfl fun _ _ => ?_
  --> x✝¹⁰ : x✝¹¹ ∈ range (dig l 0 + 1);  x✝⁸ : x✝⁹ ∈ range (dig l 1 + 1);  x✝⁶ : x✝⁷ ∈ range (dig l 2 + 1)
  --> x✝⁴ : x✝⁵ ∈ range (dig m 0 + 1);  x✝² : x✝³ ∈ range (dig m 1 + 1);  x✝ : x✝¹ ∈ range (dig m 2 + 1)
  --> ⊢ (long)
  simp [qm_product, hermiteCoulomb_eq, dg, RR_k, dX_eq]; ring
theorem cell1 (k : ℕ) (x : ℝ) : ∃ i < 1802, ∀ a, cell i a k ≤ (x - nX a k)^2 := by
  refine ⟨min 1801 ⌊128*x+901⌋₊, by omega, fun a => ?_⟩
  --> a : ℕ  ⊢ cell (min 1801 ⌊128 * x + 901⌋₊) a k ≤ (x - nX a k) ^ 2
  rw [cell, ← sq_abs (x-_)]
  --> ⊢ max 0 (max (if min 1801 ⌊128 * x + 901⌋₊ = 0 then 0 else (↑(min 1801 ⌊128 * x + 901⌋₊) - 901) / 128 - nX a k) (if min 1801 ⌊128 * x + 901⌋₊ = 1801 then 0 else nX a k - (↑(min 1801 ⌊128 * x + 901⌋₊) - 900) / 128)) ^ 2 ≤ |x - nX a k| ^ 2
  have := le_abs_self (x - nX a k); have := neg_abs_le (x - nX a k)
  --> this✝ : x - nX a k ≤ |x - nX a k|;  this : -|x - nX a k| ≤ x - nX a k
  refine pow_le_pow_left₀ (le_max_left ..) (max_le (abs_nonneg _) (max_le ?_ ?_)) 2 <;> split_ifs with h <;> try exact abs_nonneg _
  --> h : ¬min 1801 ⌊128 * x + 901⌋₊ = 0
  --> ⊢ (↑(min 1801 ⌊128 * x + 901⌋₊) - 901) / 128 - nX a k ≤ |x - nX a k|
  · have := (Nat.le_floor_iff' h).1 (min_le_right 1801 ⌊128*x+901⌋₊); /-> this : ↑(min 1801 ⌊128 * x + 901⌋₊) ≤ 128 * x + 901 -/ linarith
  --> h : ¬min 1801 ⌊128 * x + 901⌋₊ = 1801
  --> ⊢ nX a k - (↑(min 1801 ⌊128 * x + 901⌋₊) - 900) / 128 ≤ |x - nX a k|
  · rw [min_eq_right (by omega)]; have := Nat.lt_floor_add_one (128*x+901); /-> this : 128 * x + 901 < ↑⌊128 * x + 901⌋₊ + 1  ⊢ nX a k - (↑⌊128 * x + 901⌋₊ - 900) / 128 ≤ |x - nX a k| -/ linarith
theorem cell2 (x : Space) : ∃ i < 1802, ∃ j < 1802, ∀ a, 0 ≤ cell i a 0 + cell j a 1 ∧ cell i a 0 + cell j a 1 ≤ ‖x-RR a‖^2 := by
  obtain ⟨i, hi, p⟩ := cell1 0 (x 0); obtain ⟨j, hj, q⟩ := cell1 1 (x 1)
  --> i : ℕ;  hi : i < 1802;  p : ∀ (a : ℕ), cell i a 0 ≤ (x.ofLp 0 - nX a 0) ^ 2;  j : ℕ;  hj : j < 1802
  --> q : ∀ (a : ℕ), cell j a 1 ≤ (x.ofLp 1 - nX a 1) ^ 2
  refine ⟨i, hi, j, hj, fun a => ⟨add_nonneg (sq_nonneg _) (sq_nonneg _), ?_⟩⟩
  --> a : ℕ  ⊢ cell i a 0 + cell j a 1 ≤ ‖x - RR a‖ ^ 2
  simp only [nsq, Fin.sum_univ_three, RR_k, Fin.val_zero, Fin.val_one, Fin.val_two]
  --> ⊢ cell i a 0 + cell j a 1 ≤ (x.ofLp 0 - nX a 0) ^ 2 + (x.ofLp 1 - nX a 1) ^ 2 + (x.ofLp 2 - nX a 2) ^ 2
  linarith [p a, q a, sq_nonneg (x 2 - nX a 2)]
theorem sym_tab {B : BF} (h : Sy B) (f : ℕ → TS) (p q) : (if q ≤ p then B (f p) (f q) else if p ≤ q then B (f q) (f p) else 0) = B (f p) (f q) := by
  split_ifs; rfl; exact h ..; /-> h✝¹ : ¬q ≤ p;  h✝ : ¬p ≤ q  ⊢ 0 = (B (f p)) (f q) -/ omega
theorem scg {M} [AddCommMonoid M] {n} {f g : ℕ → M} (h : ∀ i < n, f i = g i) : ∑ i ∈ range n, f i = ∑ i ∈ range n, g i := sum_congr rfl fun i hi => h i (mem_range.1 hi)
theorem dot_eq (n : ℕ) (A B : ℕ → ℝ) (x y : ℕ → ℕ) (hx : ∀ b, x b = if ∑ z ∈ range (min 32 (n-32*b)), |A (32*b+z)| = 0 then 0 else 1)
    (hy : ∀ b, y b = if ∑ z ∈ range (min 32 (n-32*b)), |B (32*b+z)| = 0 then 0 else 1) :
    ∑ b ∈ range (n/32+1), (if x b = 0 ∨ y b = 0 then 0 else ∑ z ∈ range (min 32 (n-32*b)), A (32*b+z) * B (32*b+z)) = ∑ q ∈ range n, A q * B q := by
  have e (k : ℕ) : ∑ b ∈ range k, ∑ z ∈ range (min 32 (n-32*b)), A (32*b+z) * B (32*b+z) = ∑ q ∈ range (min (32*k) n), A q * B q := by
    induction k with
    --> ⊢ ∑ b ∈ range 0, … = ∑ q ∈ range (min (32 * 0) n), A q * B q
    | zero => simp
    | succ k ih =>
      --> ih : ∑ b ∈ range k, ∑ z ∈ range (min 32 (n - 32 * b)), A (32 * b + z) * B (32 * b + z) = ∑ q ∈ range (min (32 * k) n), A q * B q
      --> ⊢ ∑ b ∈ range (k + 1), … = ∑ q ∈ range (min (32 * (k + 1)) n), A q * B q
      rw [sum_range_succ, ih, show min (32*(k+1)) n = min (32*k) n + min 32 (n-32*k) by omega, sum_range_add]
      --> ⊢ ∑ q ∈ range (min (32 * k) n), A q * B q + ∑ z ∈ range (min 32 (n - 32 * k)), A (32 * k + z) * B (32 * k + z) = ∑ x ∈ range (min (32 * k) n), A x * B x + ∑ x ∈ range (min 32 (n - 32 * k)), A (min (32 * k) n + x) * B (min (32 * k) n + x)
      congr 1; /-> ⊢ ∑ z ∈ range (min 32 (n - 32 * k)), A (32 * k + z) * B (32 * k + z) = ∑ x ∈ range (min 32 (n - 32 * k)), A (min (32 * k) n + x) * B (min (32 * k) n + x) -/ exact scg fun z hz => by rw [show min (32*k) n = 32*k by omega]
  have e := e (n/32+1)
  --> e : ∑ b ∈ range (n / 32 + 1), … = ∑ q ∈ range (min (32 * (n / 32 + 1)) n), A q * B q
  rw [show min (32*(n/32+1)) n = n by omega] at e
  --> e : … = ∑ q ∈ range n, A q * B q
  rw [← e]; refine scg fun b _ => ite_eq_right_iff.2 fun h => (sum_eq_zero fun z hz => ?_).symm
  --> b : ℕ;  x✝ : b < n / 32 + 1;  h : x b = 0 ∨ y b = 0;  z : ℕ;  hz : z ∈ range (min 32 (n - 32 * b))
  --> ⊢ A (32 * b + z) * B (32 * b + z) = 0
  simp only [hx, hy, ite_eq_left_iff, one_ne_zero, imp_false, not_not] at h
  --> h : ∑ z ∈ range (min 32 (n - 32 * b)), |A (32 * b + z)| = 0 ∨ ∑ z ∈ range (min 32 (n - 32 * b)), |B (32 * b + z)| = 0
  rcases h with h | h <;> simp [abs_eq_zero.1 ((sum_eq_zero_iff_of_nonneg fun _ _ => abs_nonneg _).1 h z hz)]
theorem wt_g {a : ℝ} (h : 0 < a) (C : Space) : Weight fun x : Space => exp (-a*‖x-C‖^2) := by fun_prop (disch := positivity)
theorem well {a β N : ℝ} (h : 0 < a) (hb : 0 < β) (C) (φ s v : TS) (e : Ev (fun x => exp (- -a*‖x-C‖^2) * (fn s x * fn s x)) N) :
    2*(Pot _ (wt_g h C) φ v - II s v) ≤ β*Pot _ (wt_g h C) v v + (Pot _ (wt_g h C) φ φ - 2*II s φ + N)/β := by
  have P (u v : TS) : Ev _ (Pot _ (wt_g h C) u v) := ev (f := fun x => exp (-a*‖x-C‖^2) * (fn u x * fn v x)) (by fun_prop (disch := positivity))
  --> P : ∀ (u v : ↥TS), Ev (fun x => rexp (-a * ‖x - C‖ ^ 2) * (fn u x * fn v x)) (((Pot (fun x => rexp (-a * ‖x - C‖ ^ 2)) ⋯) u) v)
  have I (u v : TS) : Ev _ (II u v) := ev (f := fun x => fn u x * fn v x) (by fun_prop)
  --> I : ∀ (u v : ↥TS), Ev (fun x => fn u x * fn v x) ((II u) v)
  have := (((P φ v).add ((I s v).mul (-1))).mul 2).le (((P v v).mul β).add ((((P φ φ).add ((I s φ).mul (-2))).add e).mul β⁻¹)) (.of_forall fun x => by
    --> x : Space
    --> ⊢ 2 * (rexp (-a * ‖x - C‖ ^ 2) * (fn φ x * fn v x) + -1 * (fn s x * fn v x)) ≤ β * (rexp (-a * ‖x - C‖ ^ 2) * (fn v x * fn v x)) + β⁻¹ * (rexp (-a * ‖x - C‖ ^ 2) * (fn φ x * fn φ x) + -2 * (fn s x * fn φ x) + rexp (- -a * ‖x - C‖ ^ 2) * (fn s x * fn s x))
    rw [neg_mul (-a), exp_neg]
    --> ⊢ … ≤ … + β⁻¹ * (… + (rexp (-a * ‖x - C‖ ^ 2))⁻¹ * (fn s x * fn s x))
    have := exp_pos (-a*‖x-C‖^2)
    --> this : 0 < rexp (-a * ‖x - C‖ ^ 2)
    generalize exp (-a*‖x-C‖^2) = g at *
    --> g : ℝ;  this : 0 < g
    --> ⊢ 2 * (g * (fn φ x * fn v x) + -1 * (fn s x * fn v x)) ≤ β * (g * (fn v x * fn v x)) + β⁻¹ * (g * (fn φ x * fn φ x) + -2 * (fn s x * fn φ x) + g⁻¹ * (fn s x * fn s x))
    have : 0 ≤ (β*g*fn v x - g*fn φ x + fn s x)^2/(β*g) := by positivity
    rw [← sub_nonneg]; refine this.trans_eq ?_; field_simp; /-> ⊢ (g * (β * fn v x - fn φ x) + fn s x) ^ 2 = β ^ 2 * g ^ 2 * fn v x ^ 2 + (g * fn φ x * (g * fn φ x + -(fn s x * 2)) + fn s x ^ 2) - β * g * fn v x * 2 * (g * fn φ x + -fn s x) -/ ring)
  --> this : 2 * (((Pot (fun x => rexp (-a * ‖x - C‖ ^ 2)) ⋯) φ) v + -1 * (II s) v) ≤ β * ((Pot (fun x => rexp (-a * ‖x - C‖ ^ 2)) ⋯) v) v + β⁻¹ * (((Pot (fun x => rexp (-a * ‖x - C‖ ^ 2)) ⋯) φ) φ + -2 * (II s) φ + N)
  linear_combination this
end AD
end
end

-- Module GenM
def GenM.Facts : Prop :=
  (((0 : ℝ) < (Numerics.«M_eta»)) ∧ (((0 : ℝ) < (Numerics.«M_beta»)) ∧ ((Numerics.«M_n1») ≤ (Numerics.«M_n»)))) ∧
  (∀ «j» : ℕ, «j» < (Numerics.«M_J») → (((0 : ℝ) ≤ (Numerics.«M_wc» «j»)) ∧ (∀ «r» : ℕ, «r» < (Numerics.«M_sz» «j») → (((Numerics.«M_wl» ((Numerics.«M_off» «j») + «r»)) = «j») ∧ (((Numerics.«M_ix» ((Numerics.«M_off» «j») + «r»)) < (Numerics.«M_n»)) ∧ ((Numerics.«M_wa» «j») < ((2 : ℝ) * (Numerics.«M_ex» (Numerics.«M_ix» ((Numerics.«M_off» «j») + «r»)))))))))) ∧
  True
section
noncomputable section
namespace AD
open QM Real Finset Numerics
theorem M_SC_d (i p) : M_SC i p = ∑ q ∈ range M_n1, M_C i q * M_S p q := dot_eq M_n1 (M_C i) (M_S p) _ _ (fun _ => rfl) fun _ => rfl
theorem M_HC_d (i p) : M_HC i p = ∑ q ∈ range M_n1, M_C i q * M_H p q := dot_eq M_n1 (M_C i) (M_H p) _ _ (fun _ => rfl) fun _ => rfl
theorem M_Ds_d (i p) : M_Ds i p = (∑ q ∈ range M_n, M_s i q * M_D p q)/(2*π) - 2*M_tau*M_SC i p := by
  rw [← dot_eq M_n (M_s i) (M_D p) (M_zs i) (M_zD p) (fun _ => rfl) fun _ => rfl]; /-> ⊢ M_Ds i p = (∑ b ∈ range (M_n / 32 + 1), if M_zs i b = 0 ∨ M_zD p b = 0 then 0 else ∑ z ∈ range (min 32 (M_n - 32 * b)), M_s i (32 * b + z) * M_D p (32 * b + z)) / (2 * π) - 2 * M_tau * M_SC i p -/ rfl
theorem M_Gy_d (i r) : M_Gy i r = ∑ m ∈ range (M_sz (M_wl r)), M_y i (M_off (M_wl r) + m) * M_G r m - 2*M_SC i (M_ix r) := by
  rw [← dot_eq _ (fun m => M_y i (M_off (M_wl r) + m)) (M_G r) (M_zy i (M_wl r)) (M_zG r) (fun _ => rfl) fun _ => rfl]; /-> ⊢ M_Gy i r = (∑ b ∈ range (M_sz (M_wl r) / 32 + 1), if M_zy i (M_wl r) b = 0 ∨ M_zG r b = 0 then 0 else ∑ z ∈ range (min 32 (M_sz (M_wl r) - 32 * b)), M_y i (M_off (M_wl r) + (32 * b + z)) * M_G r (32 * b + z)) - 2 * M_SC i (M_ix r) -/ rfl
theorem M_K_d (i l) : M_K i l = ∑ p ∈ range M_n1, M_C i p * M_HC l p - (∑ p ∈ range M_n, M_s i p * M_Ds l p)/M_eta - (∑ j ∈ range M_J, M_wc j * ∑ r ∈ range (M_sz j), M_y i (M_off j + r) * M_Gy l (M_off j + r))/M_beta := by
  rw [← dot_eq M_n1 (M_C i) (M_HC l) (M_zC i) (M_zHC l) (fun _ => rfl) fun _ => rfl, ← dot_eq M_n (M_s i) (M_Ds l) (M_zs i) (M_zDs l) (fun _ => rfl) fun _ => rfl]
  --> ⊢ M_K i l = (∑ b ∈ range (M_n1 / 32 + 1), if M_zC i b = 0 ∨ M_zHC l b = 0 then 0 else ∑ z ∈ range (min 32 (M_n1 - 32 * b)), M_C i (32 * b + z) * M_HC l (32 * b + z)) - (∑ b ∈ range (M_n / 32 + 1), if M_zs i b = 0 ∨ M_zDs l b = 0 then 0 else ∑ z ∈ range (min 32 (M_n - 32 * b)), M_s i (32 * b + z) * M_Ds l (32 * b + z)) / M_eta - …
  simp only [← fun j => dot_eq (M_sz j) (fun m => M_y i (M_off j + m)) (fun m => M_Gy l (M_off j + m)) (M_zy i j) (M_zGy l j) (fun _ => rfl) fun _ => rfl]; /-> ⊢ M_K i l = … - (∑ x ∈ range M_J, M_wc x * ∑ b ∈ range (M_sz x / 32 + 1), if M_zy i x b = 0 ∨ M_zGy l x b = 0 then 0 else ∑ z ∈ range (min 32 (M_sz x - 32 * b)), M_y i (M_off x + (32 * b + z)) * M_Gy l (M_off x + (32 * b + z))) / M_beta -/ rfl
theorem M_exp (p) : 0 < M_ex p := pos_pos _
def M_χ (p : ℕ) : TS := GG (M_ex p) (M_exp p) (M_cn p) (M_pw p)
def M_φ (i : ℕ) : TS := lin M_n1 (M_C i) M_χ
def M_lam (i : ℕ) : TS := lin M_n (M_Lm i) M_χ
theorem M_wap (j) : 0 < M_wa j := pos_pos _
def M_P (j : ℕ) : BF := Pot _ (wt_g (M_wap j) (RR (M_wn j)))
def M_WW : BF := ∑ j ∈ range M_J, M_wc j • M_P j
theorem M_WW_eq (u v) : M_WW u v = ∑ j ∈ range M_J, M_wc j * M_P j u v := by simp [M_WW]
theorem M_WW_s : Sy M_WW := fun u v => by simp only [M_WW_eq, M_P, Pot_s _ _ u v]
def M_B : BF := M_tau • TT + (-1:ℝ) • M_WW + (-M_e) • II
theorem M_B_eq (u v) : M_B u v = M_tau * TT u v - M_WW u v - M_e * II u v := by simp [M_B]; /-> ⊢ M_tau * (TT u) v + -(M_WW u) v + -(M_e * (II u) v) = M_tau * (TT u) v - (M_WW u) v - M_e * (II u) v -/ ring
theorem M_S_eq (p q) : M_S p q = II (M_χ p) (M_χ q) := (II_GG ..).symm
theorem M_SC_eq (i p) : M_SC i p = II (M_χ p) (M_φ i) := by simp only [M_SC_d, M_φ, linR, M_S_eq]
theorem M_T_eq (p q) : M_T p q = TT (M_χ p) (M_χ q) := by
  rw [← sym_tab TT_s]; /-> ⊢ M_T p q = if q ≤ p then (TT (M_χ p)) (M_χ q) else if p ≤ q then (TT (M_χ q)) (M_χ p) else 0 -/ simp +contextual only [M_T, M_T0, M_χ, TT_GG, if_true]
theorem M_D_eq (p q) : M_D p q = Co (M_χ p) (M_χ q) := by
  rw [← sym_tab Co_s]; /-> ⊢ M_D p q = if q ≤ p then (Co (M_χ p)) (M_χ q) else if p ≤ q then (Co (M_χ q)) (M_χ p) else 0 -/ simp +contextual only [M_D, M_D0, M_χ, Co_GG, if_true]
theorem M_PW_eq (p q s u) : M_PW p q s u = ∑ j ∈ range M_J, M_wc j * M_tri p q (M_wa j) (M_wn j) :=
  ite_eq_right_iff.2 fun ⟨a, b, c, d⟩ => by simp only [M_PF, a, b, c, d, M_tri, tri]
theorem M_W_eq (p q) : M_W p q = M_WW (M_χ p) (M_χ q) := by
  have this (j p q) : M_P j (M_χ p) (M_χ q) = M_tri p q (M_wa j) (M_wn j) := (tri_ev (add_pos (add_pos (pos_pos _) (pos_pos _)) (M_wap j)) ..).2
  rw [← sym_tab M_WW_s]; /-> ⊢ M_W p q = if q ≤ p then (M_WW (M_χ p)) (M_χ q) else if p ≤ q then (M_WW (M_χ q)) (M_χ p) else 0 -/ simp +contextual only [M_W, M_W0, M_PW_eq, M_WW_eq, this, if_true]
theorem M_use_eq (i p j) : (if M_use p j = 0 then 0 else M_wc j * ∑ r ∈ range (M_sz j), if M_ix (M_off j + r) = p then M_y i (M_off j + r) else 0) = M_wc j * ∑ r ∈ range (M_sz j), if M_ix (M_off j + r) = p then M_y i (M_off j + r) else 0 := by
  refine ite_eq_right_iff.2 fun h => ?_
  --> h : M_use p j = 0
  --> ⊢ 0 = M_wc j * ∑ r ∈ range (M_sz j), if M_ix (M_off j + r) = p then M_y i (M_off j + r) else 0
  rw [sum_eq_zero fun r hr => if_neg (by simpa using sum_eq_zero_iff.1 h r hr), mul_zero]
theorem M_gen (h : GenM.Facts) (b : ℕ → ℝ) (v : TS) :
    2 * II (lin M_k b M_lam) v + quad M_k M_K b - M_eta * TT v v - M_beta * M_WW v v ≤ 1 * M_B (lin M_k b M_φ) (lin M_k b M_φ) + 2 * M_B (lin M_k b M_φ) v := by
  obtain ⟨⟨he, hb, hn⟩, hw, -⟩ := h
  --> he : 0 < M_eta;  hb : 0 < M_beta;  hn : M_n1 ≤ M_n
  --> hw : ∀ j < M_J, 0 ≤ M_wc j ∧ ∀ r < M_sz j, M_wl (M_off j + r) = j ∧ M_ix (M_off j + r) < M_n ∧ M_wa j < 2 * M_ex (M_ix (M_off j + r))
  try simp only [mem_range] at hw
  let sj (j i : ℕ) : TS := lin (M_sz j) (fun r => M_y i (M_off j + r)) fun r => M_χ (M_ix (M_off j + r))
  let s (i : ℕ) : TS := lin M_n (M_s i) M_χ
  have hs (i) : s i = lin M_J M_wc (sj · i) + M_e • M_φ i + M_lam i := by
    have a : lin M_J M_wc (sj · i) = lin M_J M_wc fun j => lin M_n (fun p => ∑ r ∈ range (M_sz j), if M_ix (M_off j + r) = p then M_y i (M_off j + r) else 0) M_χ :=
      scg fun j hj => by beta_reduce; /-> j : ℕ;  hj : j < M_J  ⊢ M_wc j • sj j i = M_wc j • lin M_n (fun p => ∑ r ∈ range (M_sz j), if M_ix (M_off j + r) = p then M_y i (M_off j + r) else 0) M_χ -/ rw [lin_scatter fun r hr => ((hw j hj).2 r hr).2.1]
    have c : M_φ i = lin M_n (fun p => if p < M_n1 then M_C i p else 0) M_χ := by
      simp only [M_φ, lin, ite_smul, zero_smul, ← sum_filter]; congr 1; ext p; simp; /-> p : ℕ  ⊢ p < M_n1 → p < M_n -/ omega
    rw [a, c, lin_lin]; /-> ⊢ s i = lin M_n (fun p => ∑ i_1 ∈ range M_J, M_wc i_1 * ∑ r ∈ range (M_sz i_1), if M_ix (M_off i_1 + r) = p then M_y i (M_off i_1 + r) else 0) M_χ + M_e • lin M_n (fun p => if p < M_n1 then M_C i p else 0) M_χ + M_lam i -/ simp only [s, M_s, M_use_eq, M_lam, lin, add_smul, sum_add_distrib, mul_smul, smul_sum]
  let φ := lin M_k b M_φ
  let E (j i l : ℕ) := ∑ r ∈ range (M_sz j), M_y i (M_off j + r) * M_Gy l (M_off j + r)
  have w (j) (hj : j < M_J) : 2*(M_P j φ v - II (lin M_k b (sj j)) v) ≤ M_beta*M_P j v v + (M_P j φ φ + quad M_k (E j) b)/M_beta := by
    have hr := (hw j hj).2
    --> hr : ∀ r < M_sz j, M_wl (M_off j + r) = j ∧ M_ix (M_off j + r) < M_n ∧ M_wa j < 2 * M_ex (M_ix (M_off j + r))
    have e1 (i l) : Ev (fun x => exp (- -M_wa j*‖x-RR (M_wn j)‖^2) * (fn (sj j i) x * fn (sj j l) x)) (E j i l + 2*II (sj j i) (M_φ l)) := by
      have := Ev.bil (n := M_sz j) (w := fun x => exp (- -M_wa j*‖x-RR (M_wn j)‖^2)) (f := fun r => fn (M_χ (M_ix (M_off j + r)))) (A := fun r m => M_G (M_off j + r) m) (fun r h1 m h2 => by
        --> r : ℕ;  h1 : r < M_sz j;  m : ℕ;  h2 : m < M_sz j
        --> ⊢ Ev (fun x => … * (fn (M_χ (M_ix (M_off j + r))) x * fn (M_χ (M_ix (M_off j + m))) x)) (M_G (M_off j + r) m)
        simp only [M_G, (hr r h1).1, if_pos h2]
        --> ⊢ Ev … (M_tri (M_ix (M_off j + r)) (M_ix (M_off j + m)) (-M_wa j) (M_wn j))
        exact tri_ev (by linarith [(hr r h1).2.2, (hr m h2).2.2]) ..) (fun r => M_y i (M_off j + r)) (fun r => M_y l (M_off j + r))
      --> this : Ev (fun x => rexp (- -M_wa j * ‖x - RR (M_wn j)‖ ^ 2) * ((∑ i_1 ∈ range (M_sz j), M_y i (M_off j + i_1) * fn (M_χ (M_ix (M_off j + i_1))) x) * ∑ i ∈ range (M_sz j), M_y l (M_off j + i) * fn (M_χ (M_ix (M_off j + i))) x)) (∑ i_1 ∈ range (M_sz j), M_y i (M_off j + i_1) * ∑ j_1 ∈ range (M_sz j), M_y l (M_off j + j_1) * M_G (M_off j + i_1) j_1)
      simp only [sj, fn_lin, linL, E]
      --> ⊢ Ev (fun x => … * ((∑ i_1 ∈ range (M_sz j), M_y i (M_off j + i_1) * fn (M_χ (M_ix (M_off j + i_1))) x) * ∑ i ∈ range (M_sz j), M_y l (M_off j + i) * fn (M_χ (M_ix (M_off j + i))) x)) (∑ r ∈ range (M_sz j), M_y i (M_off j + r) * M_Gy l (M_off j + r) + 2 * ∑ i_1 ∈ range (M_sz j), M_y i (M_off j + i_1) * (II (M_χ (M_ix (M_off j + i_1)))) (M_φ l))
      refine ⟨this.1, this.2.trans ?_⟩
      --> ⊢ ∑ i_1 ∈ range (M_sz j), M_y i (M_off j + i_1) * ∑ j_1 ∈ range (M_sz j), M_y l (M_off j + j_1) * M_G (M_off j + i_1) j_1 = … + …
      rw [mul_sum, ← sum_add_distrib]
      --> ⊢ … = ∑ x ∈ range (M_sz j), (M_y i (M_off j + x) * M_Gy l (M_off j + x) + 2 * (M_y i (M_off j + x) * (II (M_χ (M_ix (M_off j + x)))) (M_φ l)))
      exact scg fun r h1 => by simp only [M_Gy_d, (hr r h1).1, M_SC_eq]; /-> r : ℕ;  h1 : r < M_sz j  ⊢ M_y i (M_off j + r) * ∑ j_1 ∈ range (M_sz j), M_y l (M_off j + j_1) * M_G (M_off j + r) j_1 = M_y i (M_off j + r) * (∑ j_1 ∈ range (M_sz j), M_y l (M_off j + j_1) * M_G (M_off j + r) j_1 - 2 * (II (M_χ (M_ix (M_off j + r)))) (M_φ l)) + 2 * (M_y i (M_off j + r) * (II (M_χ (M_ix (M_off j + r)))) (M_φ l)) -/ ring
    have e2 := Ev.bil (n := M_k) (f := fun i => fn (sj j i)) (fun i _ l _ => e1 i l) b b
    --> e2 : Ev (fun x => rexp (- -M_wa j * ‖x - RR (M_wn j)‖ ^ 2) * ((∑ i ∈ range M_k, b i * fn (sj j i) x) * ∑ i ∈ range M_k, b i * fn (sj j i) x)) (∑ i ∈ range M_k, b i * ∑ j_1 ∈ range M_k, b j_1 * (E j i j_1 + 2 * (II (sj j i)) (M_φ j_1)))
    simp only [← fn_lin] at e2
    --> e2 : Ev (fun x => … * (fn (lin M_k b (sj j)) x * fn (lin M_k b (sj j)) x)) …
    have := well (M_wap j) hb _ φ _ v e2
    --> this : 2 * (((Pot (fun x => rexp (-M_wa j * ‖x - RR (M_wn j)‖ ^ 2)) ⋯) φ) v - (II (lin M_k b (sj j))) v) ≤ M_beta * ((Pot (fun x => rexp (-M_wa j * ‖x - RR (M_wn j)‖ ^ 2)) ⋯) v) v + (((Pot (fun x => rexp (-M_wa j * ‖x - RR (M_wn j)‖ ^ 2)) ⋯) φ) φ - 2 * (II (lin M_k b (sj j))) φ + ∑ i ∈ range M_k, b i * ∑ j_1 ∈ range M_k, b j_1 * (E j i j_1 + 2 * (II (sj j i)) (M_φ j_1))) / M_beta
    rw [← quad_eq, quad_add, quad_mul, ← linQ] at this
    --> this : … ≤ … + (… + (quad M_k (E j) b + 2 * (II (lin M_k b (sj j))) (lin M_k b M_φ))) / M_beta
    unfold M_P; /-> ⊢ 2 * (((Pot (fun x => rexp (-M_wa j * ‖x - RR (M_wn j)‖ ^ 2)) ⋯) φ) v - (II (lin M_k b (sj j))) v) ≤ M_beta * ((Pot (fun x => rexp (-M_wa j * ‖x - RR (M_wn j)‖ ^ 2)) ⋯) v) v + (((Pot (fun x => rexp (-M_wa j * ‖x - RR (M_wn j)‖ ^ 2)) ⋯) φ) φ + quad M_k (E j) b) / M_beta -/ linear_combination this
  have w2 := sum_le_sum (s := range M_J) fun j hj => mul_le_mul_of_nonneg_left (w j (mem_range.1 hj)) (hw j (mem_range.1 hj)).1
  --> w2 : ∑ i ∈ range M_J, M_wc i * (2 * (((M_P i) φ) v - (II (lin M_k b (sj i))) v)) ≤ ∑ i ∈ range M_J, M_wc i * (M_beta * ((M_P i) v) v + (((M_P i) φ) φ + quad M_k (E i) b) / M_beta)
  have w3 : 2*(M_WW φ v - ∑ j ∈ range M_J, M_wc j * II (lin M_k b (sj j)) v) ≤ M_beta*M_WW v v + (M_WW φ φ + ∑ j ∈ range M_J, M_wc j * quad M_k (E j) b)/M_beta := by
    simp only [M_WW_eq, ← sum_sub_distrib, ← sum_add_distrib, mul_sum, sum_div]
    --> ⊢ ∑ i ∈ range M_J, 2 * (M_wc i * ((M_P i) φ) v - M_wc i * (II (lin M_k b (sj i))) v) ≤ ∑ x ∈ range M_J, (M_beta * (M_wc x * ((M_P x) v) v) + (M_wc x * ((M_P x) φ) φ + M_wc x * quad M_k (E x) b) / M_beta)
    convert w2 using 2 <;> first | rfl | ring
  have sv : II (lin M_k b s) v = ∑ j ∈ range M_J, M_wc j * II (lin M_k b (sj j)) v + M_e * II φ v + II (lin M_k b M_lam) v := by
    simp only [φ, linL, hs, map_add, map_smul, LinearMap.add_apply, LinearMap.smul_apply, smul_eq_mul, mul_add, sum_add_distrib, mul_sum]
    --> ⊢ ∑ x ∈ range M_k, ∑ i ∈ range M_J, b x * (M_wc i * (II (sj i x)) v) + ∑ x ∈ range M_k, b x * (M_e * (II (M_φ x)) v) + ∑ x ∈ range M_k, b x * (II (M_lam x)) v = ∑ x ∈ range M_J, ∑ i ∈ range M_k, M_wc x * (b i * (II (sj x i)) v) + ∑ i ∈ range M_k, M_e * (b i * (II (M_φ i)) v) + ∑ x ∈ range M_k, b x * (II (M_lam x)) v
    rw [sum_comm]; /-> ⊢ ∑ y ∈ range M_J, ∑ x ∈ range M_k, b x * (M_wc y * (II (sj y x)) v) + … + … = … -/ simp only [mul_left_comm]
  let H : BF := (1:ℝ) • M_B + (-(M_tau^2/M_eta)) • TT + (-M_beta⁻¹) • M_WW
  have hH (u v) : H u v = 1 * M_B u v - M_tau^2/M_eta * TT u v - M_WW u v / M_beta := by
    simp only [H, LinearMap.add_apply, LinearMap.smul_apply, smul_eq_mul]; /-> ⊢ 1 * (M_B u) v + -(M_tau ^ 2 / M_eta) * (TT u) v + -M_beta⁻¹ * (M_WW u) v = … -/ ring
  clear_value H
  have hK (i l) : M_K i l = H (M_φ i) (M_φ l) - M_eta⁻¹ * ((2*π)⁻¹ * Co (s i) (s l) - 2*M_tau * II (s i) (M_φ l)) - M_beta⁻¹ * ∑ j ∈ range M_J, M_wc j * E j i l := by
    have a (p q) : M_H p q = H (M_χ p) (M_χ q) := by simp only [M_H, M_zz, hH, M_B_eq, M_T_eq, M_W_eq, M_S_eq]; /-> ⊢ 1 * (M_tau * (TT (M_χ p)) (M_χ q) - (M_WW (M_χ p)) (M_χ q) - M_e * (II (M_χ p)) (M_χ q)) - (M_tau ^ 2 / M_eta * (TT (M_χ p)) (M_χ q) + (M_WW (M_χ p)) (M_χ q) / M_beta) = 1 * (M_tau * (TT (M_χ p)) (M_χ q) - (M_WW (M_χ p)) (M_χ q) - M_e * (II (M_χ p)) (M_χ q)) - M_tau ^ 2 / M_eta * (TT (M_χ p)) (M_χ q) - (M_WW (M_χ p)) (M_χ q) / M_beta -/ ring
    have c (p) : M_Ds l p = (2*π)⁻¹ * Co (M_χ p) (s l) - 2*M_tau * II (M_χ p) (M_φ l) := by simp only [M_Ds_d, s, linR, M_D_eq, M_SC_eq]; /-> ⊢ (∑ x ∈ range M_n, M_s l x * (Co (M_χ p)) (M_χ x)) / (2 * π) - 2 * M_tau * (II (M_χ p)) (M_φ l) = (2 * π)⁻¹ * ∑ x ∈ range M_n, M_s l x * (Co (M_χ p)) (M_χ x) - 2 * M_tau * (II (M_χ p)) (M_φ l) -/ ring
    simp only [M_K_d, div_eq_inv_mul]; congr 2
    --> ⊢ ∑ p ∈ range M_n1, M_C i p * M_HC l p = (H (M_φ i)) (M_φ l)
    · rw [M_φ, linL]; /-> ⊢ ∑ p ∈ range M_n1, M_C i p * M_HC l p = ∑ i_1 ∈ range M_n1, M_C i i_1 * (H (M_χ i_1)) (M_φ l) -/ simp only [M_φ, linR, M_HC_d, a]
    --> ⊢ M_eta⁻¹ * ∑ p ∈ range M_n, M_s i p * M_Ds l p = …
    · congr 1; simp only [c, s, linL, mul_sum, ← sum_sub_distrib]; /-> ⊢ ∑ x ∈ range M_n, M_s i x * ((2 * π)⁻¹ * (Co (M_χ x)) (lin M_n (M_s l) M_χ) - 2 * M_tau * (II (M_χ x)) (M_φ l)) = ∑ x ∈ range M_n, ((2 * π)⁻¹ * (M_s i x * (Co (M_χ x)) (lin M_n (M_s l) M_χ)) - 2 * M_tau * (M_s i x * (II (M_χ x)) (M_φ l))) -/ exact scg fun _ _ => by ring
  rw [quad_cg b fun i _ l _ => hK i l]
  --> ⊢ 2 * (II (lin M_k b M_lam)) v + quad M_k (fun i l => (H (M_φ i)) (M_φ l) - M_eta⁻¹ * ((2 * π)⁻¹ * (Co (s i)) (s l) - 2 * M_tau * (II (s i)) (M_φ l)) - M_beta⁻¹ * ∑ j ∈ range M_J, M_wc j * E j i l) b - M_eta * (TT v) v - M_beta * (M_WW v) v ≤ …
  simp only [quad_sub, quad_mul, quad_sum, ← linQ]
  --> ⊢ 2 * (II (lin M_k b M_lam)) v + ((H (lin M_k b M_φ)) (lin M_k b M_φ) - M_eta⁻¹ * ((2 * π)⁻¹ * (Co (lin M_k b s)) (lin M_k b s) - 2 * M_tau * (II (lin M_k b s)) (lin M_k b M_φ)) - M_beta⁻¹ * ∑ x ∈ range M_J, M_wc x * quad M_k (E x) b) - M_eta * (TT v) v - M_beta * (M_WW v) v ≤ …
  have m := hm (lin M_k b s) (M_eta • v + M_tau • φ)
  --> m : 2 * (II (lin M_k b s)) (M_eta • v + M_tau • φ) - (Co (lin M_k b s)) (lin M_k b s) / (2 * π) ≤ (TT (M_eta • v + M_tau • φ)) (M_eta • v + M_tau • φ)
  simp only [map_add, map_smul, LinearMap.add_apply, LinearMap.smul_apply, smul_eq_mul, TT_s v φ] at m
  --> m : 2 * (M_eta * (II (lin M_k b s)) v + M_tau * (II (lin M_k b s)) φ) - … ≤ M_eta * (M_eta * (TT v) v + M_tau * (TT φ) v) + M_tau * (M_eta * (TT φ) v + M_tau * (TT φ) φ)
  have m2 : 2*II (lin M_k b s) v + M_eta⁻¹*(2*M_tau*II (lin M_k b s) φ - Co (lin M_k b s) (lin M_k b s)/(2*π) - M_tau^2*TT φ φ) ≤ M_eta*TT v v + 2*M_tau*TT φ v := by
    refine le_of_mul_le_mul_left ?_ he
    --> ⊢ M_eta * (2 * (II (lin M_k b s)) v + …) ≤ M_eta * (M_eta * (TT v) v + 2 * M_tau * (TT φ) v)
    rw [mul_add, mul_inv_cancel_left₀ he.ne']; /-> ⊢ M_eta * (2 * (II (lin M_k b s)) v) + … ≤ … -/ linarith
  simp only [hH, M_B_eq, φ] at m2 w3 sv ⊢
  --> w3 : 2 * ((M_WW (lin M_k b M_φ)) v - …) ≤ M_beta * (M_WW v) v + ((M_WW (lin M_k b M_φ)) (lin M_k b M_φ) + …) / M_beta
  --> sv : (II (lin M_k b s)) v = … + M_e * (II (lin M_k b M_φ)) v + (II (lin M_k b M_lam)) v
  --> m2 : 2 * (II (lin M_k b s)) v + M_eta⁻¹ * (2 * M_tau * (II (lin M_k b s)) (lin M_k b M_φ) - … - M_tau ^ 2 * (TT (lin M_k b M_φ)) (lin M_k b M_φ)) ≤ M_eta * (TT v) v + 2 * M_tau * (TT (lin M_k b M_φ)) v
  --> ⊢ (long)
  linear_combination m2 + w3 - 2*sv
end AD
end
end

-- Module Sh
def Sh.Facts : Prop :=
  (∀ «a» : ℕ, «a» < (15 : ℕ) → (((0 : ℝ) ≤ (Numerics.«om» «a»)) ∧ (((0 : ℝ) < (Numerics.«af» «a»)) ∧ ((0 : ℝ) ≤ (Numerics.«kw» «a»))))) ∧
  (∀ «j» : ℕ, «j» < (Numerics.«M_J») → ((Numerics.«M_wn» «j») < (15 : ℕ))) ∧
  (∀ «i» : ℕ, «i» < (1802 : ℕ) → (∀ «j» : ℕ, «j» < (1802 : ℕ) → ((∑ «a» ∈ Finset.range (15 : ℕ), ((Numerics.«kw» «a») * (Real.exp ((-((2 : ℝ) * (Numerics.«af» «a»))) * ((Numerics.«cell» «i» «a» (0 : ℕ)) + (Numerics.«cell» «j» «a» (1 : ℕ))))))) ≤ ((Numerics.«M_tau») - (Numerics.«M_eta»))))) ∧
  ((∑ «a» ∈ Finset.range (15 : ℕ), (Numerics.«dl» «a»)) ≤ (-(Numerics.«M_e»))) ∧
  True
section
noncomputable section
namespace AD
open QM Real Finset Numerics
def ell (i : ℕ) : TS := lin M_n (M_L i) M_χ
def Wa (a : ℕ) (r : ℝ) : ℝ := ∑ j ∈ range M_J, awc a j * exp (-M_wa j * r^2)
theorem wt_sum (n : ℕ) (c a : ℕ → ℝ) (h : ∀ j, 0 < a j) (C : ℕ → Space) : Weight fun x : Space => ∑ j ∈ range n, c j * exp (-a j*‖x-C j‖^2) :=
  Weight.sum _ fun j _ => (wt_g (h j) _).const_mul _
theorem ev_pot {W} (h : Weight W) (u v : TS) : Ev (fun x => W x * (fn u x * fn v x)) (Pot W h u v) := ev (by fun_prop)
theorem ev_sq {W} (h : Weight W) (u : TS) : Ev (fun x => W x * fn u x^2) (Pot W h u u) := (ev_pot h u u).cg fun _ => by ring
theorem ev_II (u : TS) : Ev (fun x => fn u x^2) (II u u) := ⟨by fun_prop, (II_sq u).symm⟩
theorem ev_TT (u : TS) : Ev (fun x => gradSq (fn u) x) (2*TT u u) := ⟨by fun_prop, by rw [TT_self]; /-> ⊢ ∫ (x : Space), (fun x => gradSq (fn u) x) x = 2 * ((∫ (x : Space), gradSq (fn u) x) / 2) -/ ring⟩
theorem form_eq {V} (h : Weight V) (u v : TS) : form₁ V (fn u) (fn v) = TT u v + Pot V h u v := by rw [form₁_eq h (tr u) (tr v), TT_eq, Pot_eq]
theorem mesh_le {f P B} (h : Minorant 0 5 f P) (c : ∀ i < 1400, B ≤ P (mesh i) (mesh (i+1)) 0 + ∑ k ∈ range 5, min 0 (P (mesh i) (mesh (i+1)) (k+1))) {r : ℝ} (hr : 0 < r) : B ≤ f r := by
  have z : mesh 0 = 0 := by simp [mesh]
  exact Minorant.le (g := mesh) (by rwa [z]) c (by norm_num) z.ge hr (z.trans_le hr.le) (.inl (by simp [mesh]))
theorem gs_nn (u x) : 0 ≤ gradSq u x := by unfold gradSq; positivity
theorem few_hyd {V : Space → ℝ} {κ e : ℝ} {n k : ℕ} (hV : Weight V) (hκ : 0 < κ) (hk : (hydrogenShells n).card ≤ k)
    (h : ∀ x, x ≠ 0 → e + κ^2/2 ≤ κ*(n+1)/‖x‖ + V x) : FewBelow Trial (form₁ V) e k := by
  refine fewBelow_trial hV (IndexLE.of_conditions (isL2Form_form₁ hV).test.1.1 (hydrogenShells n) (fun q f => ∫ x, sturmian κ q x / ‖x‖ * f x) (fun q hq => linearOn_overlap fun f hf => ?_) hk fun f hf h0 => ?_)
  --> q : ℕ × ℤ × ℕ;  hq : q ∈ hydrogenShells n;  f : Space → ℝ;  hf : Test f
  --> ⊢ Integrable (fun x => sturmian κ q x / ‖x‖ * f x) volume
  · have := trial_sturmian hκ hq; have := hf.trial; /-> this✝ : Trial (sturmian κ q);  this : Trial f -/ fun_prop
  --> f : Space → ℝ;  hf : Test f
  --> h0 : ∀ a ∈ hydrogenShells n, ∫ (x : Space), sturmian κ a x / ‖x‖ * f x = 0
  --> ⊢ 0 ≤ form₁ V f f - e * ∫ (x : Space), f x ^ 2
  have s := sturmian_shells hκ 0 n hf
  --> s : (-(κ ^ 2 / 2) * ∫ (x : Space), f x ^ 2) - ∑ q ∈ hydrogenShells n, κ * (↑n - ↑q.1 - ↑q.2.2) * (∫ (x : Space), sturmian κ q (x - 0) / ‖x - 0‖ * f x) ^ 2 ≤ form₁ (fun x => -(κ * (↑n + 1)) / ‖x - 0‖) f f
  simp only [sub_zero] at s
  --> s : … - ∑ x ∈ hydrogenShells n, κ * (↑n - ↑x.1 - ↑x.2.2) * (∫ (x_1 : Space), sturmian κ x x_1 / ‖x_1‖ * f x_1) ^ 2 ≤ form₁ (fun x => -(κ * (↑n + 1)) / ‖x‖) f f
  rw [sum_eq_zero fun q hq => by rw [h0 q hq]; ring, form₁_self (by fun_prop) hf.trial] at s
  --> s : … - 0 ≤ (∫ (x : Space), gradSq f x) / 2 + ∫ (x : Space), -(κ * (↑n + 1)) / ‖x‖ * f x ^ 2
  rw [form₁_self hV hf.trial]
  --> ⊢ 0 ≤ ((∫ (x : Space), gradSq f x) / 2 + ∫ (x : Space), V x * f x ^ 2) - e * ∫ (x : Space), f x ^ 2
  have := (((ev (f := fun x => f x^2) (by fun_prop)).mul (e+κ^2/2)).add (ev (f := fun x => -(κ*(n+1))/‖x‖ * f x^2) (by fun_prop))).le (ev (f := fun x => V x * f x^2) (by fun_prop))
    ((volume.ae_ne 0).mono fun x hx => by linear_combination f x^2 * h x hx)
  --> this : ((e + κ ^ 2 / 2) * ∫ (x : Space), f x ^ 2) + ∫ (x : Space), -(κ * (↑n + 1)) / ‖x‖ * f x ^ 2 ≤ ∫ (x : Space), V x * f x ^ 2
  linarith
theorem ev_loc (a : ℝ) {u : Space → ℝ} (hu : Test u) :
    Ev (fun x => exp (-(2*a)*‖x‖^2) * (gradSq u x - (4*a^2*‖x‖^2-6*a)*u x^2)) (∫ x, gradSq (fun y => gto a 0 0 y * u y) x) := by
  have hg : ContDiff ℝ (⊤:ℕ∞) (gto a 0 0) := contDiff_gto
  have d {f : Space → ℝ} (h : ContDiff ℝ (⊤:ℕ∞) f) (v) : ContDiff ℝ (⊤:ℕ∞) (pd v f) := (h.fderiv_right (by simp)).clm_apply contDiff_const
  have t := hu.smooth_mul hg
  --> t : Test fun x => gto a 0 0 x * u x
  have e := Ev.fsum univ fun (k : Fin 3) _ => (ev (((hu.pd (unit k)).pow 2).integrable_mul (hg.continuous.fun_pow 2))).add ((ev ((hu.pow 2).integrable_mul (hg.continuous.fun_mul (d (d hg (unit k)) (unit k)).continuous))).mul (-1))
  --> e : Ev (fun x => ∑ i, (gto a 0 0 x ^ 2 * pd (unit i) u x ^ 2 + -1 * (gto a 0 0 x * pd (unit i) (pd (unit i) (gto a 0 0)) x * u x ^ 2))) (∑ i, ((∫ (x : Space), gto a 0 0 x ^ 2 * pd (unit i) u x ^ 2) + -1 * ∫ (x : Space), gto a 0 0 x * pd (unit i) (pd (unit i) (gto a 0 0)) x * u x ^ 2))
  have : (∫ x, gradSq (fun y => gto a 0 0 y * u y) x) = ∑ k, ∫ x, pd (unit k) (fun y => gto a 0 0 y * u y) x^2 := integral_finsetSum _ fun k _ => ((t.pd _).pow 2).trial.integrable
  simp only [this, integral_pd_mul_sq hg hu]
  --> ⊢ Ev … (∑ x, ((∫ (x_1 : Space), gto a 0 0 x_1 ^ 2 * pd (unit x) u x_1 ^ 2) - ∫ (x_1 : Space), gto a 0 0 x_1 * pd (unit x) (pd (unit x) (gto a 0 0)) x_1 * u x_1 ^ 2))
  simp only [neg_one_mul, ← sub_eq_add_neg] at e
  --> e : Ev (fun x => ∑ x_1, (gto a 0 0 x ^ 2 * pd (unit x_1) u x ^ 2 - gto a 0 0 x * pd (unit x_1) (pd (unit x_1) (gto a 0 0)) x * u x ^ 2)) (∑ x, ((∫ (x_1 : Space), gto a 0 0 x_1 ^ 2 * pd (unit x) u x_1 ^ 2) - ∫ (x_1 : Space), gto a 0 0 x_1 * pd (unit x) (pd (unit x) (gto a 0 0)) x_1 * u x_1 ^ 2))
  refine e.cg fun x => ?_
  --> x : Space
  --> ⊢ … = ∑ x_1, (gto a 0 0 x ^ 2 * pd (unit x_1) u x ^ 2 - gto a 0 0 x * pd (unit x_1) (pd (unit x_1) (gto a 0 0)) x * u x ^ 2)
  have l : lap (gto a 0 0) x = (4*a^2*‖x‖^2-6*a) * gto a 0 0 x := by
    simp [lap_gto, gto, Fin.sum_univ_three, Fin.prod_univ_three, EuclideanSpace.real_norm_sq_eq]; ring
  have s : exp (-(2*a)*‖x‖^2) = gto a 0 0 x^2 := by simp [gto, ← exp_nat_mul]; /-> ⊢ 2 * a * ‖x‖ ^ 2 = 2 * (a * ‖x‖ ^ 2) -/ ring
  rw [sum_sub_distrib, ← mul_sum, ← sum_mul, ← mul_sum, ← lap, l, s, gradSq]; /-> ⊢ gto a 0 0 x ^ 2 * (∑ k, pd (unit k) u x ^ 2 - …) = gto a 0 0 x ^ 2 * ∑ i, pd (unit i) u x ^ 2 - gto a 0 0 x * ((4 * a ^ 2 * ‖x‖ ^ 2 - 6 * a) * gto a 0 0 x) * u x ^ 2 -/ ring
def Atom (a : ℕ) : Prop := ∀ u : TS, Test (fn u) →
  ∃ g z, Ev g z ∧ 0 ≤ z + 10/9*om a*∑ r ∈ range (fk a), II (ell (fo a+r)) u^2 ∧ ∀ x, x ≠ RR a →
    g x ≤ kw a * exp (-(2*af a)*‖x-RR a‖^2)/2 * gradSq (fn u) x + (dl a - (1+M_beta)*Wa a ‖x-RR a‖) * fn u x^2
def Wt (x : Space) := ∑ j ∈ range M_J, M_wc j * exp (-M_wa j*‖x-RR (M_wn j)‖^2)
theorem wt_Wt : Weight Wt := wt_sum _ _ _ M_wap _
theorem ev_Wt (u : TS) : Ev (fun x => Wt x * fn u x^2) (M_WW u u) := by
  rw [M_WW_eq]; /-> ⊢ Ev (fun x => Wt x * fn u x ^ 2) (∑ j ∈ range M_J, M_wc j * ((M_P j) u) u) -/ exact (Ev.sum M_wc fun j _ => ev_sq (wt_g (M_wap j) _) u).cg fun x => by simp only [Wt, sum_mul, mul_assoc]
theorem Wa_sum (h : Sh.Facts) (x) : ∑ a ∈ range 15, Wa a ‖x-RR a‖ = Wt x := by
  unfold Wa; rw [sum_comm]; /-> ⊢ ∑ y ∈ range M_J, ∑ x_1 ∈ range 15, awc x_1 y * rexp (-M_wa y * ‖x - RR x_1‖ ^ 2) = Wt x -/ exact scg fun j hj => by simp [awc, h.2.1 j hj]
theorem ae_off : ∀ᵐ x : Space, ∀ a, x ≠ RR a := ae_all_iff.2 fun _ => volume.ae_ne _
theorem crude (h : Sh.Facts) (H : ∀ a < 15, Atom a) (u : TS) :
    0 ≤ (M_tau-M_eta)*TT u u - (1+M_beta)*M_WW u u - M_e*II u u + ∑ a ∈ range 15, 10/9*om a*∑ r ∈ range (fk a), II (ell (fo a+r)) u^2 := by
  wlog hu : Test (fn u) generalizing u
  --> this : ∀ (u : ↥TS), Test (fn u) → 0 ≤ (M_tau - M_eta) * (TT u) u - (1 + M_beta) * (M_WW u) u - M_e * (II u) u + ∑ a ∈ range 15, 10 / 9 * om a * ∑ r ∈ range (fk a), (II (ell (fo a + r))) u ^ 2
  --> hu : ¬Test (fn u)
  · obtain ⟨F, hF⟩ := (tr u).exists_approximates
    --> F : ℕ → Space → ℝ;  hF : Approximates F (fn u)
    have t (n) := this ⟨F n, (hF.test n).trial⟩ (hF.test n)
    --> t : ∀ (n : ℕ), 0 ≤ (M_tau - M_eta) * (TT ⟨F n, ⋯⟩) ⟨F n, ⋯⟩ - (1 + M_beta) * (M_WW ⟨F n, ⋯⟩) ⟨F n, ⋯⟩ - M_e * (II ⟨F n, ⋯⟩) ⟨F n, ⋯⟩ + ∑ a ∈ range 15, 10 / 9 * om a * ∑ r ∈ range (fk a), (II (ell (fo a + r))) ⟨F n, ⋯⟩ ^ 2
    simp only [TT_self, ← (ev_Wt _).2, II_sq] at t ⊢
    --> t : ∀ (n : ℕ), 0 ≤ (((M_tau - M_eta) * ((∫ (x : Space), gradSq (fn ⟨F n, ⋯⟩) x) / 2) - (1 + M_beta) * ∫ (x : Space), Wt x * fn ⟨F n, ⋯⟩ x ^ 2) - M_e * ∫ (x : Space), fn ⟨F n, ⋯⟩ x ^ 2) + …
    --> ⊢ 0 ≤ (((M_tau - M_eta) * ((∫ (x : Space), gradSq (fn u) x) / 2) - (1 + M_beta) * ∫ (x : Space), Wt x * fn u x ^ 2) - M_e * ∫ (x : Space), fn u x ^ 2) + …
    exact ge_of_tendsto' (((((hF.gradSq.integral.div_const 2).const_mul _).sub ((hF.value.sq.integral_mul wt_Wt).const_mul _)).sub (hF.value.sq.integral.const_mul _)).add
      (tendsto_finsetSum _ fun a _ => (tendsto_finsetSum _ fun r _ => (hF.value.integral_mul (V := fn (ell (fo a+r))) (by fun_prop)).pow 2).const_mul _)) t
  --> hu : Test (fn u)
  choose! g z e p q using fun a (ha : a ∈ range 15) => H a (mem_range.1 ha) u hu
  --> g : ℕ → Space → ℝ;  z : ℕ → ℝ;  e : ∀ a ∈ range 15, Ev (g a) (z a)
  --> p : ∀ a ∈ range 15, 0 ≤ z a + 10 / 9 * om a * ∑ r ∈ range (fk a), (II (ell (fo a + r))) u ^ 2
  --> q : ∀ a ∈ range 15, ∀ (x : Space), x ≠ RR a → g a x ≤ kw a * rexp (-(2 * af a) * ‖x - RR a‖ ^ 2) / 2 * gradSq (fn u) x + (dl a - (1 + M_beta) * Wa a ‖x - RR a‖) * fn u x ^ 2
  have p := sum_nonneg p
  --> p : 0 ≤ ∑ i ∈ range 15, (z i + 10 / 9 * om i * ∑ r ∈ range (fk i), (II (ell (fo i + r))) u ^ 2)
  rw [sum_add_distrib] at p
  --> p : 0 ≤ ∑ x ∈ range 15, z x + ∑ x ∈ range 15, 10 / 9 * om x * ∑ r ∈ range (fk x), (II (ell (fo x + r))) u ^ 2
  have := (Ev.fsum _ e).le ((((ev_TT u).mul ((M_tau-M_eta)/2)).add ((ev_Wt u).mul (-(1+M_beta)))).add ((ev_II u).mul (-M_e))) (ae_off.mono fun x hx => by
    --> x : Space;  hx : ∀ (a : ℕ), x ≠ RR a
    --> ⊢ ∑ i ∈ range 15, g i x ≤ (M_tau - M_eta) / 2 * gradSq (fn u) x + -(1 + M_beta) * (Wt x * fn u x ^ 2) + -M_e * fn u x ^ 2
    refine (sum_le_sum fun a ha => q a ha x (hx a)).trans ?_
    --> ⊢ ∑ i ∈ range 15, (kw i * rexp (-(2 * af i) * ‖x - RR i‖ ^ 2) / 2 * gradSq (fn u) x + (dl i - (1 + M_beta) * Wa i ‖x - RR i‖) * fn u x ^ 2) ≤ …
    simp only [sum_add_distrib, ← sum_mul, ← sum_div, sum_sub_distrib, ← mul_sum, Wa_sum h]
    --> ⊢ (∑ i ∈ range 15, …) / 2 * gradSq (fn u) x + (∑ x ∈ range 15, dl x - (1 + M_beta) * Wt x) * fn u x ^ 2 ≤ …
    obtain ⟨i, hi, j, hj, c⟩ := cell2 x
    --> i : ℕ;  hi : i < 1802;  j : ℕ;  hj : j < 1802
    --> c : ∀ (a : ℕ), 0 ≤ cell i a 0 + cell j a 1 ∧ cell i a 0 + cell j a 1 ≤ ‖x - RR a‖ ^ 2
    have : ∑ a ∈ range 15, kw a * exp (-(2*af a)*‖x-RR a‖^2) ≤ M_tau-M_eta := le_trans (sum_le_sum fun a ha => by
      --> a : ℕ;  ha : a ∈ range 15
      --> ⊢ kw a * rexp (-(2 * af a) * ‖x - RR a‖ ^ 2) ≤ kw a * rexp (-(2 * af a) * (cell i a 0 + cell j a 1))
      obtain ⟨-, h1, h2⟩ := h.1 a (mem_range.1 ha)
      --> h1 : 0 < af a;  h2 : 0 ≤ kw a
      exact mul_le_mul_of_nonneg_left (exp_le_exp.2 (by nlinarith [(c a).2])) h2) (h.2.2.1 i hi j hj)
    have g := gs_nn (fn u) x
    --> e : ∀ a ∈ range 15, Ev (g✝ a) (z a);  q : ∀ a ∈ range 15, ∀ (x : Space), x ≠ RR a → g✝ a x ≤ …
    --> g : 0 ≤ gradSq (fn u) x
    linear_combination gradSq (fn u) x/2 * this + fn u x^2 * h.2.2.2.1)
  --> this : ∑ i ∈ range 15, z i ≤ (M_tau - M_eta) / 2 * (2 * (TT u) u) + -(1 + M_beta) * (M_WW u) u + -M_e * (II u) u
  linarith
theorem ell_eq {i m : ℕ} {ix : ℕ → ℕ} {y : ℕ → ℝ} (h : ∀ r < m, ix r < M_n) (e : ∀ p < M_n, M_L i p = ∑ r ∈ range m, if ix r = p then y r else 0) : ell i = lin m y fun r => M_χ (ix r) := by
  rw [← lin_scatter h]; /-> ⊢ ell i = lin M_n (fun p => ∑ r ∈ range m, if ix r = p then y r else 0) M_χ -/ exact scg fun p hp => by rw [e p hp]
end AD
end
end

-- Module GenN
def GenN.Facts : Prop :=
  (((0 : ℝ) < (Numerics.«N_eta»)) ∧ (((0 : ℝ) < (Numerics.«N_beta»)) ∧ ((Numerics.«N_n1») ≤ (Numerics.«N_n»)))) ∧
  (∀ «j» : ℕ, «j» < (Numerics.«N_J») → (((0 : ℝ) ≤ (Numerics.«N_wc» «j»)) ∧ (∀ «r» : ℕ, «r» < (Numerics.«N_sz» «j») → (((Numerics.«N_wl» ((Numerics.«N_off» «j») + «r»)) = «j») ∧ (((Numerics.«N_ix» ((Numerics.«N_off» «j») + «r»)) < (Numerics.«N_n»)) ∧ ((Numerics.«N_wa» «j») < ((2 : ℝ) * (Numerics.«N_ex» (Numerics.«N_ix» ((Numerics.«N_off» «j») + «r»)))))))))) ∧
  True
section
noncomputable section
namespace AD
open QM Real Finset Numerics
theorem N_SC_d (i p) : N_SC i p = ∑ q ∈ range N_n1, N_C i q * N_S p q := dot_eq N_n1 (N_C i) (N_S p) _ _ (fun _ => rfl) fun _ => rfl
theorem N_HC_d (i p) : N_HC i p = ∑ q ∈ range N_n1, N_C i q * N_H p q := dot_eq N_n1 (N_C i) (N_H p) _ _ (fun _ => rfl) fun _ => rfl
theorem N_Ds_d (i p) : N_Ds i p = (∑ q ∈ range N_n, N_s i q * N_D p q)/(2*π) - 2*N_tau*N_SC i p := by
  rw [← dot_eq N_n (N_s i) (N_D p) (N_zs i) (N_zD p) (fun _ => rfl) fun _ => rfl]; /-> ⊢ N_Ds i p = (∑ b ∈ range (N_n / 32 + 1), if N_zs i b = 0 ∨ N_zD p b = 0 then 0 else ∑ z ∈ range (min 32 (N_n - 32 * b)), N_s i (32 * b + z) * N_D p (32 * b + z)) / (2 * π) - 2 * N_tau * N_SC i p -/ rfl
theorem N_Gy_d (i r) : N_Gy i r = ∑ m ∈ range (N_sz (N_wl r)), N_y i (N_off (N_wl r) + m) * N_G r m - 2*N_SC i (N_ix r) := by
  rw [← dot_eq _ (fun m => N_y i (N_off (N_wl r) + m)) (N_G r) (N_zy i (N_wl r)) (N_zG r) (fun _ => rfl) fun _ => rfl]; /-> ⊢ N_Gy i r = (∑ b ∈ range (N_sz (N_wl r) / 32 + 1), if N_zy i (N_wl r) b = 0 ∨ N_zG r b = 0 then 0 else ∑ z ∈ range (min 32 (N_sz (N_wl r) - 32 * b)), N_y i (N_off (N_wl r) + (32 * b + z)) * N_G r (32 * b + z)) - 2 * N_SC i (N_ix r) -/ rfl
theorem N_K_d (i l) : N_K i l = ∑ p ∈ range N_n1, N_C i p * N_HC l p - (∑ p ∈ range N_n, N_s i p * N_Ds l p)/N_eta - (∑ j ∈ range N_J, N_wc j * ∑ r ∈ range (N_sz j), N_y i (N_off j + r) * N_Gy l (N_off j + r))/N_beta := by
  rw [← dot_eq N_n1 (N_C i) (N_HC l) (N_zC i) (N_zHC l) (fun _ => rfl) fun _ => rfl, ← dot_eq N_n (N_s i) (N_Ds l) (N_zs i) (N_zDs l) (fun _ => rfl) fun _ => rfl]
  --> ⊢ N_K i l = (∑ b ∈ range (N_n1 / 32 + 1), if N_zC i b = 0 ∨ N_zHC l b = 0 then 0 else ∑ z ∈ range (min 32 (N_n1 - 32 * b)), N_C i (32 * b + z) * N_HC l (32 * b + z)) - (∑ b ∈ range (N_n / 32 + 1), if N_zs i b = 0 ∨ N_zDs l b = 0 then 0 else ∑ z ∈ range (min 32 (N_n - 32 * b)), N_s i (32 * b + z) * N_Ds l (32 * b + z)) / N_eta - …
  simp only [← fun j => dot_eq (N_sz j) (fun m => N_y i (N_off j + m)) (fun m => N_Gy l (N_off j + m)) (N_zy i j) (N_zGy l j) (fun _ => rfl) fun _ => rfl]; /-> ⊢ N_K i l = … - (∑ x ∈ range N_J, N_wc x * ∑ b ∈ range (N_sz x / 32 + 1), if N_zy i x b = 0 ∨ N_zGy l x b = 0 then 0 else ∑ z ∈ range (min 32 (N_sz x - 32 * b)), N_y i (N_off x + (32 * b + z)) * N_Gy l (N_off x + (32 * b + z))) / N_beta -/ rfl
theorem N_exp (p) : 0 < N_ex p := pos_pos _
def N_χ (p : ℕ) : TS := GG (N_ex p) (N_exp p) (N_cn p) (N_pw p)
def N_φ (i : ℕ) : TS := lin N_n1 (N_C i) N_χ
def N_lam (i : ℕ) : TS := lin N_n (N_Lm i) N_χ
theorem N_wap (j) : 0 < N_wa j := pos_pos _
def N_P (j : ℕ) : BF := Pot _ (wt_g (N_wap j) (RR (N_wn j)))
def N_WW : BF := ∑ j ∈ range N_J, N_wc j • N_P j
theorem N_WW_eq (u v) : N_WW u v = ∑ j ∈ range N_J, N_wc j * N_P j u v := by simp [N_WW]
theorem N_WW_s : Sy N_WW := fun u v => by simp only [N_WW_eq, N_P, Pot_s _ _ u v]
def N_B : BF := N_tau • TT + (-1:ℝ) • N_WW + (-N_e) • II
theorem N_B_eq (u v) : N_B u v = N_tau * TT u v - N_WW u v - N_e * II u v := by simp [N_B]; /-> ⊢ N_tau * (TT u) v + -(N_WW u) v + -(N_e * (II u) v) = N_tau * (TT u) v - (N_WW u) v - N_e * (II u) v -/ ring
theorem N_S_eq (p q) : N_S p q = II (N_χ p) (N_χ q) := (II_GG ..).symm
theorem N_SC_eq (i p) : N_SC i p = II (N_χ p) (N_φ i) := by simp only [N_SC_d, N_φ, linR, N_S_eq]
theorem N_T_eq (p q) : N_T p q = TT (N_χ p) (N_χ q) := by
  rw [← sym_tab TT_s]; /-> ⊢ N_T p q = if q ≤ p then (TT (N_χ p)) (N_χ q) else if p ≤ q then (TT (N_χ q)) (N_χ p) else 0 -/ simp +contextual only [N_T, N_T0, N_χ, TT_GG, if_true]
theorem N_D_eq (p q) : N_D p q = Co (N_χ p) (N_χ q) := by
  rw [← sym_tab Co_s]; /-> ⊢ N_D p q = if q ≤ p then (Co (N_χ p)) (N_χ q) else if p ≤ q then (Co (N_χ q)) (N_χ p) else 0 -/ simp +contextual only [N_D, N_D0, N_χ, Co_GG, if_true]
theorem N_PW_eq (p q s u) : N_PW p q s u = ∑ j ∈ range N_J, N_wc j * N_tri p q (N_wa j) (N_wn j) :=
  ite_eq_right_iff.2 fun ⟨a, b, c, d⟩ => by simp only [N_PF, a, b, c, d, N_tri, tri]
theorem N_W_eq (p q) : N_W p q = N_WW (N_χ p) (N_χ q) := by
  have this (j p q) : N_P j (N_χ p) (N_χ q) = N_tri p q (N_wa j) (N_wn j) := (tri_ev (add_pos (add_pos (pos_pos _) (pos_pos _)) (N_wap j)) ..).2
  rw [← sym_tab N_WW_s]; /-> ⊢ N_W p q = if q ≤ p then (N_WW (N_χ p)) (N_χ q) else if p ≤ q then (N_WW (N_χ q)) (N_χ p) else 0 -/ simp +contextual only [N_W, N_W0, N_PW_eq, N_WW_eq, this, if_true]
theorem N_use_eq (i p j) : (if N_use p j = 0 then 0 else N_wc j * ∑ r ∈ range (N_sz j), if N_ix (N_off j + r) = p then N_y i (N_off j + r) else 0) = N_wc j * ∑ r ∈ range (N_sz j), if N_ix (N_off j + r) = p then N_y i (N_off j + r) else 0 := by
  refine ite_eq_right_iff.2 fun h => ?_
  --> h : N_use p j = 0
  --> ⊢ 0 = N_wc j * ∑ r ∈ range (N_sz j), if N_ix (N_off j + r) = p then N_y i (N_off j + r) else 0
  rw [sum_eq_zero fun r hr => if_neg (by simpa using sum_eq_zero_iff.1 h r hr), mul_zero]
theorem N_gen (h : GenN.Facts) (b : ℕ → ℝ) (v : TS) :
    2 * II (lin N_k b N_lam) v + quad N_k N_K b - N_eta * TT v v - N_beta * N_WW v v ≤ 0 * N_B (lin N_k b N_φ) (lin N_k b N_φ) + 2 * N_B (lin N_k b N_φ) v := by
  obtain ⟨⟨he, hb, hn⟩, hw, -⟩ := h
  --> he : 0 < N_eta;  hb : 0 < N_beta;  hn : N_n1 ≤ N_n
  --> hw : ∀ j < N_J, 0 ≤ N_wc j ∧ ∀ r < N_sz j, N_wl (N_off j + r) = j ∧ N_ix (N_off j + r) < N_n ∧ N_wa j < 2 * N_ex (N_ix (N_off j + r))
  try simp only [mem_range] at hw
  let sj (j i : ℕ) : TS := lin (N_sz j) (fun r => N_y i (N_off j + r)) fun r => N_χ (N_ix (N_off j + r))
  let s (i : ℕ) : TS := lin N_n (N_s i) N_χ
  have hs (i) : s i = lin N_J N_wc (sj · i) + N_e • N_φ i + N_lam i := by
    have a : lin N_J N_wc (sj · i) = lin N_J N_wc fun j => lin N_n (fun p => ∑ r ∈ range (N_sz j), if N_ix (N_off j + r) = p then N_y i (N_off j + r) else 0) N_χ :=
      scg fun j hj => by beta_reduce; /-> j : ℕ;  hj : j < N_J  ⊢ N_wc j • sj j i = N_wc j • lin N_n (fun p => ∑ r ∈ range (N_sz j), if N_ix (N_off j + r) = p then N_y i (N_off j + r) else 0) N_χ -/ rw [lin_scatter fun r hr => ((hw j hj).2 r hr).2.1]
    have c : N_φ i = lin N_n (fun p => if p < N_n1 then N_C i p else 0) N_χ := by
      simp only [N_φ, lin, ite_smul, zero_smul, ← sum_filter]; congr 1; ext p; simp; /-> p : ℕ  ⊢ p < N_n1 → p < N_n -/ omega
    rw [a, c, lin_lin]; /-> ⊢ s i = lin N_n (fun p => ∑ i_1 ∈ range N_J, N_wc i_1 * ∑ r ∈ range (N_sz i_1), if N_ix (N_off i_1 + r) = p then N_y i (N_off i_1 + r) else 0) N_χ + N_e • lin N_n (fun p => if p < N_n1 then N_C i p else 0) N_χ + N_lam i -/ simp only [s, N_s, N_use_eq, N_lam, lin, add_smul, sum_add_distrib, mul_smul, smul_sum]
  let φ := lin N_k b N_φ
  let E (j i l : ℕ) := ∑ r ∈ range (N_sz j), N_y i (N_off j + r) * N_Gy l (N_off j + r)
  have w (j) (hj : j < N_J) : 2*(N_P j φ v - II (lin N_k b (sj j)) v) ≤ N_beta*N_P j v v + (N_P j φ φ + quad N_k (E j) b)/N_beta := by
    have hr := (hw j hj).2
    --> hr : ∀ r < N_sz j, N_wl (N_off j + r) = j ∧ N_ix (N_off j + r) < N_n ∧ N_wa j < 2 * N_ex (N_ix (N_off j + r))
    have e1 (i l) : Ev (fun x => exp (- -N_wa j*‖x-RR (N_wn j)‖^2) * (fn (sj j i) x * fn (sj j l) x)) (E j i l + 2*II (sj j i) (N_φ l)) := by
      have := Ev.bil (n := N_sz j) (w := fun x => exp (- -N_wa j*‖x-RR (N_wn j)‖^2)) (f := fun r => fn (N_χ (N_ix (N_off j + r)))) (A := fun r m => N_G (N_off j + r) m) (fun r h1 m h2 => by
        --> r : ℕ;  h1 : r < N_sz j;  m : ℕ;  h2 : m < N_sz j
        --> ⊢ Ev (fun x => … * (fn (N_χ (N_ix (N_off j + r))) x * fn (N_χ (N_ix (N_off j + m))) x)) (N_G (N_off j + r) m)
        simp only [N_G, (hr r h1).1, if_pos h2]
        --> ⊢ Ev … (N_tri (N_ix (N_off j + r)) (N_ix (N_off j + m)) (-N_wa j) (N_wn j))
        exact tri_ev (by linarith [(hr r h1).2.2, (hr m h2).2.2]) ..) (fun r => N_y i (N_off j + r)) (fun r => N_y l (N_off j + r))
      --> this : Ev (fun x => rexp (- -N_wa j * ‖x - RR (N_wn j)‖ ^ 2) * ((∑ i_1 ∈ range (N_sz j), N_y i (N_off j + i_1) * fn (N_χ (N_ix (N_off j + i_1))) x) * ∑ i ∈ range (N_sz j), N_y l (N_off j + i) * fn (N_χ (N_ix (N_off j + i))) x)) (∑ i_1 ∈ range (N_sz j), N_y i (N_off j + i_1) * ∑ j_1 ∈ range (N_sz j), N_y l (N_off j + j_1) * N_G (N_off j + i_1) j_1)
      simp only [sj, fn_lin, linL, E]
      --> ⊢ Ev (fun x => … * ((∑ i_1 ∈ range (N_sz j), N_y i (N_off j + i_1) * fn (N_χ (N_ix (N_off j + i_1))) x) * ∑ i ∈ range (N_sz j), N_y l (N_off j + i) * fn (N_χ (N_ix (N_off j + i))) x)) (∑ r ∈ range (N_sz j), N_y i (N_off j + r) * N_Gy l (N_off j + r) + 2 * ∑ i_1 ∈ range (N_sz j), N_y i (N_off j + i_1) * (II (N_χ (N_ix (N_off j + i_1)))) (N_φ l))
      refine ⟨this.1, this.2.trans ?_⟩
      --> ⊢ ∑ i_1 ∈ range (N_sz j), N_y i (N_off j + i_1) * ∑ j_1 ∈ range (N_sz j), N_y l (N_off j + j_1) * N_G (N_off j + i_1) j_1 = … + …
      rw [mul_sum, ← sum_add_distrib]
      --> ⊢ … = ∑ x ∈ range (N_sz j), (N_y i (N_off j + x) * N_Gy l (N_off j + x) + 2 * (N_y i (N_off j + x) * (II (N_χ (N_ix (N_off j + x)))) (N_φ l)))
      exact scg fun r h1 => by simp only [N_Gy_d, (hr r h1).1, N_SC_eq]; /-> r : ℕ;  h1 : r < N_sz j  ⊢ N_y i (N_off j + r) * ∑ j_1 ∈ range (N_sz j), N_y l (N_off j + j_1) * N_G (N_off j + r) j_1 = N_y i (N_off j + r) * (∑ j_1 ∈ range (N_sz j), N_y l (N_off j + j_1) * N_G (N_off j + r) j_1 - 2 * (II (N_χ (N_ix (N_off j + r)))) (N_φ l)) + 2 * (N_y i (N_off j + r) * (II (N_χ (N_ix (N_off j + r)))) (N_φ l)) -/ ring
    have e2 := Ev.bil (n := N_k) (f := fun i => fn (sj j i)) (fun i _ l _ => e1 i l) b b
    --> e2 : Ev (fun x => rexp (- -N_wa j * ‖x - RR (N_wn j)‖ ^ 2) * ((∑ i ∈ range N_k, b i * fn (sj j i) x) * ∑ i ∈ range N_k, b i * fn (sj j i) x)) (∑ i ∈ range N_k, b i * ∑ j_1 ∈ range N_k, b j_1 * (E j i j_1 + 2 * (II (sj j i)) (N_φ j_1)))
    simp only [← fn_lin] at e2
    --> e2 : Ev (fun x => … * (fn (lin N_k b (sj j)) x * fn (lin N_k b (sj j)) x)) …
    have := well (N_wap j) hb _ φ _ v e2
    --> this : 2 * (((Pot (fun x => rexp (-N_wa j * ‖x - RR (N_wn j)‖ ^ 2)) ⋯) φ) v - (II (lin N_k b (sj j))) v) ≤ N_beta * ((Pot (fun x => rexp (-N_wa j * ‖x - RR (N_wn j)‖ ^ 2)) ⋯) v) v + (((Pot (fun x => rexp (-N_wa j * ‖x - RR (N_wn j)‖ ^ 2)) ⋯) φ) φ - 2 * (II (lin N_k b (sj j))) φ + ∑ i ∈ range N_k, b i * ∑ j_1 ∈ range N_k, b j_1 * (E j i j_1 + 2 * (II (sj j i)) (N_φ j_1))) / N_beta
    rw [← quad_eq, quad_add, quad_mul, ← linQ] at this
    --> this : … ≤ … + (… + (quad N_k (E j) b + 2 * (II (lin N_k b (sj j))) (lin N_k b N_φ))) / N_beta
    unfold N_P; /-> ⊢ 2 * (((Pot (fun x => rexp (-N_wa j * ‖x - RR (N_wn j)‖ ^ 2)) ⋯) φ) v - (II (lin N_k b (sj j))) v) ≤ N_beta * ((Pot (fun x => rexp (-N_wa j * ‖x - RR (N_wn j)‖ ^ 2)) ⋯) v) v + (((Pot (fun x => rexp (-N_wa j * ‖x - RR (N_wn j)‖ ^ 2)) ⋯) φ) φ + quad N_k (E j) b) / N_beta -/ linear_combination this
  have w2 := sum_le_sum (s := range N_J) fun j hj => mul_le_mul_of_nonneg_left (w j (mem_range.1 hj)) (hw j (mem_range.1 hj)).1
  --> w2 : ∑ i ∈ range N_J, N_wc i * (2 * (((N_P i) φ) v - (II (lin N_k b (sj i))) v)) ≤ ∑ i ∈ range N_J, N_wc i * (N_beta * ((N_P i) v) v + (((N_P i) φ) φ + quad N_k (E i) b) / N_beta)
  have w3 : 2*(N_WW φ v - ∑ j ∈ range N_J, N_wc j * II (lin N_k b (sj j)) v) ≤ N_beta*N_WW v v + (N_WW φ φ + ∑ j ∈ range N_J, N_wc j * quad N_k (E j) b)/N_beta := by
    simp only [N_WW_eq, ← sum_sub_distrib, ← sum_add_distrib, mul_sum, sum_div]
    --> ⊢ ∑ i ∈ range N_J, 2 * (N_wc i * ((N_P i) φ) v - N_wc i * (II (lin N_k b (sj i))) v) ≤ ∑ x ∈ range N_J, (N_beta * (N_wc x * ((N_P x) v) v) + (N_wc x * ((N_P x) φ) φ + N_wc x * quad N_k (E x) b) / N_beta)
    convert w2 using 2 <;> first | rfl | ring
  have sv : II (lin N_k b s) v = ∑ j ∈ range N_J, N_wc j * II (lin N_k b (sj j)) v + N_e * II φ v + II (lin N_k b N_lam) v := by
    simp only [φ, linL, hs, map_add, map_smul, LinearMap.add_apply, LinearMap.smul_apply, smul_eq_mul, mul_add, sum_add_distrib, mul_sum]
    --> ⊢ ∑ x ∈ range N_k, ∑ i ∈ range N_J, b x * (N_wc i * (II (sj i x)) v) + ∑ x ∈ range N_k, b x * (N_e * (II (N_φ x)) v) + ∑ x ∈ range N_k, b x * (II (N_lam x)) v = ∑ x ∈ range N_J, ∑ i ∈ range N_k, N_wc x * (b i * (II (sj x i)) v) + ∑ i ∈ range N_k, N_e * (b i * (II (N_φ i)) v) + ∑ x ∈ range N_k, b x * (II (N_lam x)) v
    rw [sum_comm]; /-> ⊢ ∑ y ∈ range N_J, ∑ x ∈ range N_k, b x * (N_wc y * (II (sj y x)) v) + … + … = … -/ simp only [mul_left_comm]
  let H : BF := (0:ℝ) • N_B + (-(N_tau^2/N_eta)) • TT + (-N_beta⁻¹) • N_WW
  have hH (u v) : H u v = 0 * N_B u v - N_tau^2/N_eta * TT u v - N_WW u v / N_beta := by
    simp only [H, LinearMap.add_apply, LinearMap.smul_apply, smul_eq_mul]; /-> ⊢ 0 * (N_B u) v + -(N_tau ^ 2 / N_eta) * (TT u) v + -N_beta⁻¹ * (N_WW u) v = … -/ ring
  clear_value H
  have hK (i l) : N_K i l = H (N_φ i) (N_φ l) - N_eta⁻¹ * ((2*π)⁻¹ * Co (s i) (s l) - 2*N_tau * II (s i) (N_φ l)) - N_beta⁻¹ * ∑ j ∈ range N_J, N_wc j * E j i l := by
    have a (p q) : N_H p q = H (N_χ p) (N_χ q) := by simp only [N_H, N_zz, hH, N_B_eq, N_T_eq, N_W_eq, N_S_eq]; /-> ⊢ 0 * (N_tau * (TT (N_χ p)) (N_χ q) - (N_WW (N_χ p)) (N_χ q) - N_e * (II (N_χ p)) (N_χ q)) - (N_tau ^ 2 / N_eta * (TT (N_χ p)) (N_χ q) + (N_WW (N_χ p)) (N_χ q) / N_beta) = 0 * (N_tau * (TT (N_χ p)) (N_χ q) - (N_WW (N_χ p)) (N_χ q) - N_e * (II (N_χ p)) (N_χ q)) - N_tau ^ 2 / N_eta * (TT (N_χ p)) (N_χ q) - (N_WW (N_χ p)) (N_χ q) / N_beta -/ ring
    have c (p) : N_Ds l p = (2*π)⁻¹ * Co (N_χ p) (s l) - 2*N_tau * II (N_χ p) (N_φ l) := by simp only [N_Ds_d, s, linR, N_D_eq, N_SC_eq]; /-> ⊢ (∑ x ∈ range N_n, N_s l x * (Co (N_χ p)) (N_χ x)) / (2 * π) - 2 * N_tau * (II (N_χ p)) (N_φ l) = (2 * π)⁻¹ * ∑ x ∈ range N_n, N_s l x * (Co (N_χ p)) (N_χ x) - 2 * N_tau * (II (N_χ p)) (N_φ l) -/ ring
    simp only [N_K_d, div_eq_inv_mul]; congr 2
    --> ⊢ ∑ p ∈ range N_n1, N_C i p * N_HC l p = (H (N_φ i)) (N_φ l)
    · rw [N_φ, linL]; /-> ⊢ ∑ p ∈ range N_n1, N_C i p * N_HC l p = ∑ i_1 ∈ range N_n1, N_C i i_1 * (H (N_χ i_1)) (N_φ l) -/ simp only [N_φ, linR, N_HC_d, a]
    --> ⊢ N_eta⁻¹ * ∑ p ∈ range N_n, N_s i p * N_Ds l p = …
    · congr 1; simp only [c, s, linL, mul_sum, ← sum_sub_distrib]; /-> ⊢ ∑ x ∈ range N_n, N_s i x * ((2 * π)⁻¹ * (Co (N_χ x)) (lin N_n (N_s l) N_χ) - 2 * N_tau * (II (N_χ x)) (N_φ l)) = ∑ x ∈ range N_n, ((2 * π)⁻¹ * (N_s i x * (Co (N_χ x)) (lin N_n (N_s l) N_χ)) - 2 * N_tau * (N_s i x * (II (N_χ x)) (N_φ l))) -/ exact scg fun _ _ => by ring
  rw [quad_cg b fun i _ l _ => hK i l]
  --> ⊢ 2 * (II (lin N_k b N_lam)) v + quad N_k (fun i l => (H (N_φ i)) (N_φ l) - N_eta⁻¹ * ((2 * π)⁻¹ * (Co (s i)) (s l) - 2 * N_tau * (II (s i)) (N_φ l)) - N_beta⁻¹ * ∑ j ∈ range N_J, N_wc j * E j i l) b - N_eta * (TT v) v - N_beta * (N_WW v) v ≤ …
  simp only [quad_sub, quad_mul, quad_sum, ← linQ]
  --> ⊢ 2 * (II (lin N_k b N_lam)) v + ((H (lin N_k b N_φ)) (lin N_k b N_φ) - N_eta⁻¹ * ((2 * π)⁻¹ * (Co (lin N_k b s)) (lin N_k b s) - 2 * N_tau * (II (lin N_k b s)) (lin N_k b N_φ)) - N_beta⁻¹ * ∑ x ∈ range N_J, N_wc x * quad N_k (E x) b) - N_eta * (TT v) v - N_beta * (N_WW v) v ≤ …
  have m := hm (lin N_k b s) (N_eta • v + N_tau • φ)
  --> m : 2 * (II (lin N_k b s)) (N_eta • v + N_tau • φ) - (Co (lin N_k b s)) (lin N_k b s) / (2 * π) ≤ (TT (N_eta • v + N_tau • φ)) (N_eta • v + N_tau • φ)
  simp only [map_add, map_smul, LinearMap.add_apply, LinearMap.smul_apply, smul_eq_mul, TT_s v φ] at m
  --> m : 2 * (N_eta * (II (lin N_k b s)) v + N_tau * (II (lin N_k b s)) φ) - … ≤ N_eta * (N_eta * (TT v) v + N_tau * (TT φ) v) + N_tau * (N_eta * (TT φ) v + N_tau * (TT φ) φ)
  have m2 : 2*II (lin N_k b s) v + N_eta⁻¹*(2*N_tau*II (lin N_k b s) φ - Co (lin N_k b s) (lin N_k b s)/(2*π) - N_tau^2*TT φ φ) ≤ N_eta*TT v v + 2*N_tau*TT φ v := by
    refine le_of_mul_le_mul_left ?_ he
    --> ⊢ N_eta * (2 * (II (lin N_k b s)) v + …) ≤ N_eta * (N_eta * (TT v) v + 2 * N_tau * (TT φ) v)
    rw [mul_add, mul_inv_cancel_left₀ he.ne']; /-> ⊢ N_eta * (2 * (II (lin N_k b s)) v) + … ≤ … -/ linarith
  simp only [hH, N_B_eq, φ] at m2 w3 sv ⊢
  --> w3 : 2 * ((N_WW (lin N_k b N_φ)) v - …) ≤ N_beta * (N_WW v) v + ((N_WW (lin N_k b N_φ)) (lin N_k b N_φ) + …) / N_beta
  --> sv : (II (lin N_k b s)) v = … + N_e * (II (lin N_k b N_φ)) v + (II (lin N_k b N_lam)) v
  --> m2 : 2 * (II (lin N_k b s)) v + N_eta⁻¹ * (2 * N_tau * (II (lin N_k b s)) (lin N_k b N_φ) - … - N_tau ^ 2 * (TT (lin N_k b N_φ)) (lin N_k b N_φ)) ≤ N_eta * (TT v) v + 2 * N_tau * (TT (lin N_k b N_φ)) v
  --> ⊢ (long)
  linear_combination m2 + w3 - 2*sv
end AD
end
end

-- Module CrN
def CrN.Facts : Prop :=
  (((Numerics.«N_tau») = (1 : ℝ)) ∧ (((0 : ℝ) < (Numerics.«N_ka»)) ∧ (((Numerics.«N_k») = (30 : ℕ)) ∧ ((∀ «j» : ℕ, «j» < (Numerics.«N_J») → ((Numerics.«N_wn» «j») = (15 : ℕ))) ∧ (∀ «p» : ℕ, «p» < (Numerics.«N_n») → ((Numerics.«N_cn» «p») = (15 : ℕ))))))) ∧
  (Numerics.psd … (the rest restates the numerics in Lean)
section
noncomputable section
namespace AD
open QM Real Finset Numerics
def N_Y (x : Space) := ∑ j ∈ range N_J, N_wc j * exp (-N_wa j*‖x‖^2)
theorem N_evY (h : CrN.Facts) (u v : TS) : Ev (fun x => N_Y x * (fn u x * fn v x)) (N_WW u v) := by
  rw [N_WW_eq]; refine (Ev.sum N_wc fun j _ => ev_pot (wt_g (N_wap j) (RR (N_wn j))) u v).cg fun x => ?_
  --> x : Space
  --> ⊢ N_Y x * (fn u x * fn v x) = ∑ i ∈ range N_J, N_wc i * (rexp (-N_wa i * ‖x - RR (N_wn i)‖ ^ 2) * (fn u x * fn v x))
  rw [N_Y, sum_mul]; /-> ⊢ ∑ i ∈ range N_J, N_wc i * rexp (-N_wa i * ‖x‖ ^ 2) * (fn u x * fn v x) = … -/ exact scg fun j hj => by rw [h.1.2.2.2.1 j hj, RR15, sub_zero, mul_assoc]
theorem N_cr (g : GenN.Facts) (h : CrN.Facts) (v : TS) :
    0 ≤ (1+N_eta)*TT v v - (1-N_beta)*N_WW v v - N_e*II v v + 10/9*∑ i ∈ range N_k, II (N_lam i) v^2 := by
  have eY := N_evY h
  --> eY : ∀ (u v : ↥TS), Ev (fun x => N_Y x * (fn u x * fn v x)) ((N_WW u) v)
  obtain ⟨⟨t1, hκ, hk, -⟩, p1, p2, r1, -⟩ := h
  --> t1 : N_tau = 1;  hκ : 0 < N_ka;  hk : N_k = 30
  --> p1 : psd N_k fun i l => -∑ p ∈ range N_n1, N_C i p * N_BC l p - if i = l then 1 else 0
  --> p2 : psd N_k fun i l => N_K i l + if i = l then 0.1 else 0
  --> r1 : ∀ i < 1400, N_e + N_ka ^ 2 / 2 ≤ N_R1 (mesh i) (mesh (i + 1)) 0 + ∑ k ∈ range 5, min 0 (N_R1 (mesh i) (mesh (i + 1)) (k + 1))
  have wY : Weight N_Y := by have := wt_sum N_J N_wc N_wa N_wap fun _ => 0; simp only [sub_zero] at this; /-> this : Weight fun x => ∑ x_1 ∈ range N_J, N_wc x_1 * rexp (-N_wa x_1 * ‖x‖ ^ 2) -/ exact this
  have hV : Weight fun x => -N_Y x := by fun_prop
  have few : FewBelow Trial (form₁ fun x => -N_Y x) N_e N_k := few_hyd (n := 4) hV hκ (by rw [hk]; decide +kernel) fun x hx => by
    --> x : Space;  hx : x ≠ 0  ⊢ N_e + N_ka ^ 2 / 2 ≤ N_ka * (↑4 + 1) / ‖x‖ + -N_Y x
    have := mesh_le ((minorant_poles 0 (N_ka*((4:ℝ)+1)) (.inr ⟨rfl, by positivity⟩)).add (.sum (J := N_J) fun j _ => minorant_gaussian (-N_wc j) (N_wap j).le)) r1 (norm_pos_iff.2 hx)
    --> this : N_e + N_ka ^ 2 / 2 ≤ 0 / ‖x‖ ^ 2 + N_ka * (4 + 1) / ‖x‖ + ∑ j ∈ range N_J, -N_wc j * rexp (-N_wa j * ‖x‖ ^ 2)
    simpa [N_Y] using this
  have e (u v : TS) : form₁ (fun x => -N_Y x) (fn u) (fn v) - N_e * ∫ x, fn u x * fn v x = N_B u v := by
    rw [form_eq hV, Pot_eq, N_B_eq, t1, II_eq, ← (eY u v).2]; simp only [neg_mul, integral_neg]; /-> ⊢ ((TT u) v + -∫ (a : Space), N_Y a * (fn u a * fn v a)) - … = (1 * (TT u) v - ∫ (x : Space), N_Y x * (fn u x * fn v x)) - N_e * ∫ (x : Space), fn u x * fn v x -/ ring
  have f := ((isL2Form_form₁ hV).shift N_e).finite_rank_le (n := N_k) (u := fun i => fn (N_φ i)) (d := fun _ => 1) (by simpa only [FewBelow, sq] using few) (fun i _ => tr _) (by simp)
    (psd_congr p1 fun i _ l _ => by
      --> i : ℕ;  x✝¹ : i < N_k;  l : ℕ;  x✝ : l < N_k
      --> ⊢ (-∑ p ∈ range N_n1, N_C i p * N_BC l p - if i = l then 1 else 0) = -(form₁ (fun x => -N_Y x) (fn (N_φ i)) (fn (N_φ l)) - N_e * ∫ (x : Space), fn (N_φ i) x * fn (N_φ l) x) - if i = l then 1 else 0
      rw [e, N_φ, linL]; simp only [N_φ, linR, N_BC]; simp only [N_B_eq, t1, one_mul, N_T_eq, N_W_eq, N_S_eq]) (fn v) (tr v)
  --> f : 0 ≤ (form₁ (fun x => -N_Y x) (fn v) (fn v) - N_e * ∫ (x : Space), fn v x * fn v x) + ∑ i ∈ range N_k, (form₁ (fun x => -N_Y x) (fn (N_φ i)) (fn v) - N_e * ∫ (x : Space), fn (N_φ i) x * fn v x) ^ 2 / 1
  simp only [e, div_one] at f
  --> f : 0 ≤ (N_B v) v + ∑ x ∈ range N_k, (N_B (N_φ x)) v ^ 2
  have a := N_gen g (fun i => -N_B (N_φ i) v) v
  --> a : (2 * (II (lin N_k (fun i => -(N_B (N_φ i)) v) N_lam)) v + quad N_k N_K fun i => -(N_B (N_φ i)) v) - N_eta * (TT v) v - N_beta * (N_WW v) v ≤ 0 * (N_B (lin N_k (fun i => -(N_B (N_φ i)) v) N_φ)) (lin N_k (fun i => -(N_B (N_φ i)) v) N_φ) + 2 * (N_B (lin N_k (fun i => -(N_B (N_φ i)) v) N_φ)) v
  have b : 0 ≤ quad _ _ _ := p2 fun i => -N_B (N_φ i) v
  --> b : 0 ≤ quad N_k (fun i l => N_K i l + if i = l then 0.1 else 0) fun i => -(N_B (N_φ i)) v
  rw [quad_add, quad_diagonal] at b
  --> b : 0 ≤ (quad N_k N_K fun i => -(N_B (N_φ i)) v) + ∑ i ∈ range N_k, 0.1 * (-(N_B (N_φ i)) v) ^ 2
  rw [zero_mul, linL, linL] at a
  --> a : (2 * ∑ i ∈ range N_k, -(N_B (N_φ i)) v * (II (N_lam i)) v + …) - N_eta * (TT v) v - N_beta * (N_WW v) v ≤ 0 + 2 * ∑ i ∈ range N_k, -(N_B (N_φ i)) v * (N_B (N_φ i)) v
  have c : 0 ≤ ∑ i ∈ range N_k, (10/9*II (N_lam i) v^2 + 2*(-N_B (N_φ i) v*II (N_lam i) v) - 0.1*(-N_B (N_φ i) v)^2 - 2*(-N_B (N_φ i) v*N_B (N_φ i) v) - N_B (N_φ i) v^2) :=
    sum_nonneg fun i _ => by nlinarith [sq_nonneg (10*II (N_lam i) v - 9*N_B (N_φ i) v)]
  simp only [sum_add_distrib, sum_sub_distrib, ← mul_sum] at b c
  --> b : 0 ≤ (quad N_k N_K fun i => -(N_B (N_φ i)) v) + 0.1 * ∑ i ∈ range N_k, (-(N_B (N_φ i)) v) ^ 2
  --> c : 0 ≤ 10 / 9 * ∑ i ∈ range N_k, (II (N_lam i)) v ^ 2 + 2 * ∑ i ∈ range N_k, -(N_B (N_φ i)) v * (II (N_lam i)) v - 0.1 * ∑ i ∈ range N_k, (-(N_B (N_φ i)) v) ^ 2 - 2 * ∑ i ∈ range N_k, -(N_B (N_φ i)) v * (N_B (N_φ i)) v - ∑ x ∈ range N_k, (N_B (N_φ x)) v ^ 2
  rw [N_B_eq v v, t1] at f
  --> f : 0 ≤ 1 * (TT v) v - (N_WW v) v - N_e * (II v) v + ∑ x ∈ range N_k, (N_B (N_φ x)) v ^ 2
  linarith
theorem N_atom (g : GenN.Facts) (h : CrN.Facts) (s : Sh.Facts) (a) (ha : a < 15) (t : aty a = 0) : Atom a := by
  intro u hu
  --> u : ↥TS;  hu : Test (fn u)
  --> ⊢ ∃ g z, Ev g z ∧ 0 ≤ z + 10 / 9 * om a * ∑ r ∈ range (fk a), (II (ell (fo a + r))) u ^ 2 ∧ ∀ (x : Space), x ≠ RR a → g x ≤ kw a * rexp (-(2 * af a) * ‖x - RR a‖ ^ 2) / 2 * gradSq (fn u) x + (dl a - (1 + M_beta) * Wa a ‖x - RR a‖) * fn u x ^ 2
  obtain ⟨hk, hw, hi, hL, r2⟩ := (h.2.2.2.2.1 a ha).resolve_left (not_not.2 t)
  --> hk : fk a = N_k;  hw : om a * (1 + N_eta) ≤ kw a
  --> hi : ∀ p < N_n, fi a p < M_n ∧ (∑ i ∈ range N_k, |N_Lm i p| = 0 ∨ M_ex (fi a p) = N_ex p + af a ∧ M_cn (fi a p) = a ∧ M_pw (fi a p) = N_pw p)
  --> hL : ∀ i < N_k, ∀ q < M_n, M_L (fo a + i) q = ∑ p ∈ range N_n, if fi a p = q then N_Lm i p else 0
  --> r2 : ∀ i < 1400, -dl a ≤ N_R2 a (mesh i) (mesh (i + 1)) 0 + ∑ k ∈ range 5, min 0 (N_R2 a (mesh i) (mesh (i + 1)) (k + 1))
  obtain ⟨o0, a0, -⟩ := s.1 a ha
  --> o0 : 0 ≤ om a;  a0 : 0 < af a
  have tu := test_sh hu (-RR a)
  --> tu : Test fun y => fn u (y - -RR a)
  obtain ⟨v, hv⟩ : ∃ v : TS, fn v = fun y => gto (af a) 0 0 y * fn u (y - -RR a) := ⟨⟨_, (tu.smooth_mul contDiff_gto).trial⟩, rfl⟩
  have e1 := ev_loc (af a) tu
  --> e1 : Ev (fun x => rexp (-(2 * af a) * ‖x‖ ^ 2) * (gradSq (fun y => fn u (y - -RR a)) x - (4 * af a ^ 2 * ‖x‖ ^ 2 - 6 * af a) * fn u (x - -RR a) ^ 2)) (∫ (x : Space), gradSq (fun y => gto (af a) 0 0 y * fn u (y - -RR a)) x)
  rw [← hv, (ev_TT v).2] at e1
  --> e1 : Ev … (2 * (TT v) v)
  have e := (((e1.mul ((1+N_eta)/2)).add ((N_evY h v v).mul (-(1-N_beta)))).add ((ev_II v).mul (-N_e))).mul (om a)
  --> e : Ev (fun x => om a * ((1 + N_eta) / 2 * (rexp (-(2 * af a) * ‖x‖ ^ 2) * (gradSq (fun y => fn u (y - -RR a)) x - (4 * af a ^ 2 * ‖x‖ ^ 2 - 6 * af a) * fn u (x - -RR a) ^ 2)) + -(1 - N_beta) * (N_Y x * (fn v x * fn v x)) + -N_e * fn v x ^ 2)) (om a * ((1 + N_eta) / 2 * (2 * (TT v) v) + -(1 - N_beta) * (N_WW v) v + -N_e * (II v) v))
  refine ⟨_, _, ⟨e.1.comp_sub_right (RR a), (integral_sub_right_eq_self _ (RR a)).trans e.2⟩, ?_, fun x hx => ?_⟩
  --> ⊢ 0 ≤ om a * ((1 + N_eta) / 2 * (2 * (TT v) v) + -(1 - N_beta) * (N_WW v) v + -N_e * (II v) v) + …
  · have : ∑ r ∈ range (fk a), II (ell (fo a+r)) u^2 = ∑ r ∈ range N_k, II (N_lam r) v^2 := by
      rw [hk]; refine scg fun i hi' => ?_
      --> i : ℕ;  hi' : i < N_k  ⊢ (II (ell (fo a + i))) u ^ 2 = (II (N_lam i)) v ^ 2
      rw [ell_eq (fun p hp => (hi p hp).1) (hL i hi'), N_lam, linL, linL]; congr 1
      --> ⊢ ∑ i_1 ∈ range N_n, N_Lm i i_1 * (II (M_χ (fi a i_1))) u = ∑ i_1 ∈ range N_n, N_Lm i i_1 * (II (N_χ i_1)) v
      refine scg fun p hp => ?_
      --> p : ℕ;  hp : p < N_n  ⊢ N_Lm i p * (II (M_χ (fi a p))) u = N_Lm i p * (II (N_χ p)) v
      obtain ⟨-, h0 | ⟨h1, h2, h3⟩⟩ := hi p hp
      --> h0 : ∑ i ∈ range N_k, |N_Lm i p| = 0
      · rw [abs_eq_zero.1 ((sum_eq_zero_iff_of_nonneg fun _ _ => abs_nonneg _).1 h0 i (mem_range.2 hi')), zero_mul, zero_mul]
      --> h1 : M_ex (fi a p) = N_ex p + af a;  h2 : M_cn (fi a p) = a;  h3 : M_pw (fi a p) = N_pw p
      rw [II_eq, II_eq, ← integral_add_right_eq_self _ (RR a)]; congr 2; ext x
      --> x : Space  ⊢ fn (M_χ (fi a p)) (x + RR a) * fn u (x + RR a) = fn (N_χ p) x * fn v x
      simp only [M_χ, N_χ, fn_GG]
      --> ⊢ gto (M_ex (fi a p)) (RR (M_cn (fi a p))) (dg (M_pw (fi a p))) (x + RR a) * fn u (x + RR a) = gto (N_ex p) (RR (N_cn p)) (dg (N_pw p)) x * fn v x
      simp [hv, h1, h2, h3, h.1.2.2.2.2 p hp, RR15, gto, add_mul, exp_add]; /-> ⊢ (∏ x_1, x.ofLp x_1 ^ dg (N_pw p) x_1) * (rexp (-(af a * ‖x‖ ^ 2)) * rexp (-(N_ex p * ‖x‖ ^ 2))) * fn u (x + RR a) = (∏ x_1, x.ofLp x_1 ^ dg (N_pw p) x_1) * rexp (-(N_ex p * ‖x‖ ^ 2)) * (rexp (-(af a * ‖x‖ ^ 2)) * fn u (x + RR a)) -/ ring
    rw [this]; /-> ⊢ 0 ≤ … + 10 / 9 * om a * ∑ r ∈ range N_k, (II (N_lam r)) v ^ 2 -/ linear_combination om a * N_cr g h v
  --> x : Space;  hx : x ≠ RR a
  --> ⊢ om a * ((1 + N_eta) / 2 * (rexp (-(2 * af a) * ‖x - RR a‖ ^ 2) * (gradSq (fun y => fn u (y - -RR a)) (x - RR a) - (4 * af a ^ 2 * ‖x - RR a‖ ^ 2 - 6 * af a) * fn u (x - RR a - -RR a) ^ 2)) + -(1 - N_beta) * (N_Y (x - RR a) * (fn v (x - RR a) * fn v (x - RR a))) + -N_e * fn v (x - RR a) ^ 2) ≤ …
  · have a2 : 0 < 2*af a := by positivity
    have r := mesh_le ((((minorant_shell (om a*(1+N_eta)*2*af a^2) a2).add (minorant_gaussian (om a*(N_e-(1+N_eta)*3*af a)) a2.le)).add
      (.sum (J := N_J) fun j _ => minorant_gaussian (om a*(1-N_beta)*N_wc j) (add_pos (N_wap j) a2).le)).add (.sum (J := M_J) fun j _ => minorant_gaussian (-(1+M_beta)*awc a j) (M_wap j).le)) r2 (norm_sub_pos_iff.2 hx)
    --> r : -dl a ≤ om a * (1 + N_eta) * 2 * af a ^ 2 * ‖x - RR a‖ ^ 2 * rexp (-(2 * af a) * ‖x - RR a‖ ^ 2) + om a * (N_e - (1 + N_eta) * 3 * af a) * rexp (-(2 * af a) * ‖x - RR a‖ ^ 2) + ∑ j ∈ range N_J, om a * (1 - N_beta) * N_wc j * rexp (-(N_wa j + 2 * af a) * ‖x - RR a‖ ^ 2) + ∑ j ∈ range M_J, -(1 + M_beta) * awc a j * rexp (-M_wa j * ‖x - RR a‖ ^ 2)
    have s1 : ∑ j ∈ range N_J, om a*(1-N_beta)*N_wc j * exp (-(N_wa j+2*af a)*‖x-RR a‖^2) = om a*(1-N_beta)*exp (-(2*af a)*‖x-RR a‖^2)*N_Y (x-RR a) := by
      rw [N_Y, mul_sum]; /-> ⊢ … = ∑ i ∈ range N_J, … * (N_wc i * rexp (-N_wa i * ‖x - RR a‖ ^ 2)) -/ exact scg fun j _ => by rw [neg_add, add_mul, exp_add]; /-> j : ℕ;  x✝ : j < N_J  ⊢ om a * (1 - N_beta) * N_wc j * (rexp (-N_wa j * ‖x - RR a‖ ^ 2) * rexp (-(2 * af a) * ‖x - RR a‖ ^ 2)) = … * (N_wc j * rexp (-N_wa j * ‖x - RR a‖ ^ 2)) -/ ring
    have s2 : ∑ j ∈ range M_J, -(1+M_beta)*awc a j * exp (-M_wa j*‖x-RR a‖^2) = -(1+M_beta)*Wa a ‖x-RR a‖ := by simp only [Wa, mul_sum, mul_assoc]
    have s3 : fn v (x-RR a)^2 = exp (-(2*af a)*‖x-RR a‖^2) * fn u x^2 := by
      rw [hv]; simp only [mul_pow]; congr 1
      --> ⊢ gto (af a) 0 0 (x - RR a) ^ 2 = rexp (-(2 * af a) * ‖x - RR a‖ ^ 2)
      · simp [gto, ← exp_nat_mul]; /-> ⊢ 2 * (af a * ‖x - RR a‖ ^ 2) = 2 * af a * ‖x - RR a‖ ^ 2 -/ ring
      --> ⊢ fn u (x - RR a - -RR a) ^ 2 = fn u x ^ 2
      · simp
    have s4 : gradSq (fun y => fn u (y - -RR a)) (x-RR a) = gradSq (fn u) x := by simp only [gradSq, pd_translate]; /-> ⊢ ∑ x_1, pd (unit x_1) (fn u) (x - RR a - -RR a) ^ 2 = ∑ k, pd (unit k) (fn u) x ^ 2 -/ simp
    rw [s1, s2] at r
    --> r : -dl a ≤ … + om a * (1 - N_beta) * rexp (-(2 * af a) * ‖x - RR a‖ ^ 2) * N_Y (x - RR a) + -(1 + M_beta) * Wa a ‖x - RR a‖
    rw [← sq, s3, s4, show x - RR a - -RR a = x by simp]
    --> ⊢ om a * ((1 + N_eta) / 2 * (rexp (-(2 * af a) * ‖x - RR a‖ ^ 2) * (gradSq (fn u) x - … * fn u x ^ 2)) + -(1 - N_beta) * (N_Y (x - RR a) * (rexp (-(2 * af a) * ‖x - RR a‖ ^ 2) * fn u x ^ 2)) + -N_e * (rexp (-(2 * af a) * ‖x - RR a‖ ^ 2) * fn u x ^ 2)) ≤ …
    have := gs_nn (fn u) x
    --> this : 0 ≤ gradSq (fn u) x
    linear_combination fn u x^2 * r + exp (-(2*af a)*‖x-RR a‖^2)/2 * gradSq (fn u) x * hw
end AD
end
end

-- Module GenC
def GenC.Facts : Prop :=
  (((0 : ℝ) < (Numerics.«C_eta»)) ∧ (((0 : ℝ) < (Numerics.«C_beta»)) ∧ ((Numerics.«C_n1») ≤ (Numerics.«C_n»)))) ∧
  (∀ «j» : ℕ, «j» < (Numerics.«C_J») → (((0 : ℝ) ≤ (Numerics.«C_wc» «j»)) ∧ (∀ «r» : ℕ, «r» < (Numerics.«C_sz» «j») → (((Numerics.«C_wl» ((Numerics.«C_off» «j») + «r»)) = «j») ∧ (((Numerics.«C_ix» ((Numerics.«C_off» «j») + «r»)) < (Numerics.«C_n»)) ∧ ((Numerics.«C_wa» «j») < ((2 : ℝ) * (Numerics.«C_ex» (Numerics.«C_ix» ((Numerics.«C_off» «j») + «r»)))))))))) ∧
  True
section
noncomputable section
namespace AD
open QM Real Finset Numerics
theorem C_SC_d (i p) : C_SC i p = ∑ q ∈ range C_n1, C_C i q * C_S p q := dot_eq C_n1 (C_C i) (C_S p) _ _ (fun _ => rfl) fun _ => rfl
theorem C_HC_d (i p) : C_HC i p = ∑ q ∈ range C_n1, C_C i q * C_H p q := dot_eq C_n1 (C_C i) (C_H p) _ _ (fun _ => rfl) fun _ => rfl
theorem C_Ds_d (i p) : C_Ds i p = (∑ q ∈ range C_n, C_s i q * C_D p q)/(2*π) - 2*C_tau*C_SC i p := by
  rw [← dot_eq C_n (C_s i) (C_D p) (C_zs i) (C_zD p) (fun _ => rfl) fun _ => rfl]; /-> ⊢ C_Ds i p = (∑ b ∈ range (C_n / 32 + 1), if C_zs i b = 0 ∨ C_zD p b = 0 then 0 else ∑ z ∈ range (min 32 (C_n - 32 * b)), C_s i (32 * b + z) * C_D p (32 * b + z)) / (2 * π) - 2 * C_tau * C_SC i p -/ rfl
theorem C_Gy_d (i r) : C_Gy i r = ∑ m ∈ range (C_sz (C_wl r)), C_y i (C_off (C_wl r) + m) * C_G r m - 2*C_SC i (C_ix r) := by
  rw [← dot_eq _ (fun m => C_y i (C_off (C_wl r) + m)) (C_G r) (C_zy i (C_wl r)) (C_zG r) (fun _ => rfl) fun _ => rfl]; /-> ⊢ C_Gy i r = (∑ b ∈ range (C_sz (C_wl r) / 32 + 1), if C_zy i (C_wl r) b = 0 ∨ C_zG r b = 0 then 0 else ∑ z ∈ range (min 32 (C_sz (C_wl r) - 32 * b)), C_y i (C_off (C_wl r) + (32 * b + z)) * C_G r (32 * b + z)) - 2 * C_SC i (C_ix r) -/ rfl
theorem C_K_d (i l) : C_K i l = ∑ p ∈ range C_n1, C_C i p * C_HC l p - (∑ p ∈ range C_n, C_s i p * C_Ds l p)/C_eta - (∑ j ∈ range C_J, C_wc j * ∑ r ∈ range (C_sz j), C_y i (C_off j + r) * C_Gy l (C_off j + r))/C_beta := by
  rw [← dot_eq C_n1 (C_C i) (C_HC l) (C_zC i) (C_zHC l) (fun _ => rfl) fun _ => rfl, ← dot_eq C_n (C_s i) (C_Ds l) (C_zs i) (C_zDs l) (fun _ => rfl) fun _ => rfl]
  --> ⊢ C_K i l = (∑ b ∈ range (C_n1 / 32 + 1), if C_zC i b = 0 ∨ C_zHC l b = 0 then 0 else ∑ z ∈ range (min 32 (C_n1 - 32 * b)), C_C i (32 * b + z) * C_HC l (32 * b + z)) - (∑ b ∈ range (C_n / 32 + 1), if C_zs i b = 0 ∨ C_zDs l b = 0 then 0 else ∑ z ∈ range (min 32 (C_n - 32 * b)), C_s i (32 * b + z) * C_Ds l (32 * b + z)) / C_eta - …
  simp only [← fun j => dot_eq (C_sz j) (fun m => C_y i (C_off j + m)) (fun m => C_Gy l (C_off j + m)) (C_zy i j) (C_zGy l j) (fun _ => rfl) fun _ => rfl]; /-> ⊢ C_K i l = … - (∑ x ∈ range C_J, C_wc x * ∑ b ∈ range (C_sz x / 32 + 1), if C_zy i x b = 0 ∨ C_zGy l x b = 0 then 0 else ∑ z ∈ range (min 32 (C_sz x - 32 * b)), C_y i (C_off x + (32 * b + z)) * C_Gy l (C_off x + (32 * b + z))) / C_beta -/ rfl
theorem C_exp (p) : 0 < C_ex p := pos_pos _
def C_χ (p : ℕ) : TS := GG (C_ex p) (C_exp p) (C_cn p) (C_pw p)
def C_φ (i : ℕ) : TS := lin C_n1 (C_C i) C_χ
def C_lam (i : ℕ) : TS := lin C_n (C_Lm i) C_χ
theorem C_wap (j) : 0 < C_wa j := pos_pos _
def C_P (j : ℕ) : BF := Pot _ (wt_g (C_wap j) (RR (C_wn j)))
def C_WW : BF := ∑ j ∈ range C_J, C_wc j • C_P j
theorem C_WW_eq (u v) : C_WW u v = ∑ j ∈ range C_J, C_wc j * C_P j u v := by simp [C_WW]
theorem C_WW_s : Sy C_WW := fun u v => by simp only [C_WW_eq, C_P, Pot_s _ _ u v]
def C_B : BF := C_tau • TT + (-1:ℝ) • C_WW + (-C_e) • II
theorem C_B_eq (u v) : C_B u v = C_tau * TT u v - C_WW u v - C_e * II u v := by simp [C_B]; /-> ⊢ C_tau * (TT u) v + -(C_WW u) v + -(C_e * (II u) v) = C_tau * (TT u) v - (C_WW u) v - C_e * (II u) v -/ ring
theorem C_S_eq (p q) : C_S p q = II (C_χ p) (C_χ q) := (II_GG ..).symm
theorem C_SC_eq (i p) : C_SC i p = II (C_χ p) (C_φ i) := by simp only [C_SC_d, C_φ, linR, C_S_eq]
theorem C_T_eq (p q) : C_T p q = TT (C_χ p) (C_χ q) := by
  rw [← sym_tab TT_s]; /-> ⊢ C_T p q = if q ≤ p then (TT (C_χ p)) (C_χ q) else if p ≤ q then (TT (C_χ q)) (C_χ p) else 0 -/ simp +contextual only [C_T, C_T0, C_χ, TT_GG, if_true]
theorem C_D_eq (p q) : C_D p q = Co (C_χ p) (C_χ q) := by
  rw [← sym_tab Co_s]; /-> ⊢ C_D p q = if q ≤ p then (Co (C_χ p)) (C_χ q) else if p ≤ q then (Co (C_χ q)) (C_χ p) else 0 -/ simp +contextual only [C_D, C_D0, C_χ, Co_GG, if_true]
theorem C_PW_eq (p q s u) : C_PW p q s u = ∑ j ∈ range C_J, C_wc j * C_tri p q (C_wa j) (C_wn j) :=
  ite_eq_right_iff.2 fun ⟨a, b, c, d⟩ => by simp only [C_PF, a, b, c, d, C_tri, tri]
theorem C_W_eq (p q) : C_W p q = C_WW (C_χ p) (C_χ q) := by
  have this (j p q) : C_P j (C_χ p) (C_χ q) = C_tri p q (C_wa j) (C_wn j) := (tri_ev (add_pos (add_pos (pos_pos _) (pos_pos _)) (C_wap j)) ..).2
  rw [← sym_tab C_WW_s]; /-> ⊢ C_W p q = if q ≤ p then (C_WW (C_χ p)) (C_χ q) else if p ≤ q then (C_WW (C_χ q)) (C_χ p) else 0 -/ simp +contextual only [C_W, C_W0, C_PW_eq, C_WW_eq, this, if_true]
theorem C_use_eq (i p j) : (if C_use p j = 0 then 0 else C_wc j * ∑ r ∈ range (C_sz j), if C_ix (C_off j + r) = p then C_y i (C_off j + r) else 0) = C_wc j * ∑ r ∈ range (C_sz j), if C_ix (C_off j + r) = p then C_y i (C_off j + r) else 0 := by
  refine ite_eq_right_iff.2 fun h => ?_
  --> h : C_use p j = 0
  --> ⊢ 0 = C_wc j * ∑ r ∈ range (C_sz j), if C_ix (C_off j + r) = p then C_y i (C_off j + r) else 0
  rw [sum_eq_zero fun r hr => if_neg (by simpa using sum_eq_zero_iff.1 h r hr), mul_zero]
theorem C_gen (h : GenC.Facts) (b : ℕ → ℝ) (v : TS) :
    2 * II (lin C_k b C_lam) v + quad C_k C_K b - C_eta * TT v v - C_beta * C_WW v v ≤ 0 * C_B (lin C_k b C_φ) (lin C_k b C_φ) + 2 * C_B (lin C_k b C_φ) v := by
  obtain ⟨⟨he, hb, hn⟩, hw, -⟩ := h
  --> he : 0 < C_eta;  hb : 0 < C_beta;  hn : C_n1 ≤ C_n
  --> hw : ∀ j < C_J, 0 ≤ C_wc j ∧ ∀ r < C_sz j, C_wl (C_off j + r) = j ∧ C_ix (C_off j + r) < C_n ∧ C_wa j < 2 * C_ex (C_ix (C_off j + r))
  try simp only [mem_range] at hw
  let sj (j i : ℕ) : TS := lin (C_sz j) (fun r => C_y i (C_off j + r)) fun r => C_χ (C_ix (C_off j + r))
  let s (i : ℕ) : TS := lin C_n (C_s i) C_χ
  have hs (i) : s i = lin C_J C_wc (sj · i) + C_e • C_φ i + C_lam i := by
    have a : lin C_J C_wc (sj · i) = lin C_J C_wc fun j => lin C_n (fun p => ∑ r ∈ range (C_sz j), if C_ix (C_off j + r) = p then C_y i (C_off j + r) else 0) C_χ :=
      scg fun j hj => by beta_reduce; /-> j : ℕ;  hj : j < C_J  ⊢ C_wc j • sj j i = C_wc j • lin C_n (fun p => ∑ r ∈ range (C_sz j), if C_ix (C_off j + r) = p then C_y i (C_off j + r) else 0) C_χ -/ rw [lin_scatter fun r hr => ((hw j hj).2 r hr).2.1]
    have c : C_φ i = lin C_n (fun p => if p < C_n1 then C_C i p else 0) C_χ := by
      simp only [C_φ, lin, ite_smul, zero_smul, ← sum_filter]; congr 1; ext p; simp; /-> p : ℕ  ⊢ p < C_n1 → p < C_n -/ omega
    rw [a, c, lin_lin]; /-> ⊢ s i = lin C_n (fun p => ∑ i_1 ∈ range C_J, C_wc i_1 * ∑ r ∈ range (C_sz i_1), if C_ix (C_off i_1 + r) = p then C_y i (C_off i_1 + r) else 0) C_χ + C_e • lin C_n (fun p => if p < C_n1 then C_C i p else 0) C_χ + C_lam i -/ simp only [s, C_s, C_use_eq, C_lam, lin, add_smul, sum_add_distrib, mul_smul, smul_sum]
  let φ := lin C_k b C_φ
  let E (j i l : ℕ) := ∑ r ∈ range (C_sz j), C_y i (C_off j + r) * C_Gy l (C_off j + r)
  have w (j) (hj : j < C_J) : 2*(C_P j φ v - II (lin C_k b (sj j)) v) ≤ C_beta*C_P j v v + (C_P j φ φ + quad C_k (E j) b)/C_beta := by
    have hr := (hw j hj).2
    --> hr : ∀ r < C_sz j, C_wl (C_off j + r) = j ∧ C_ix (C_off j + r) < C_n ∧ C_wa j < 2 * C_ex (C_ix (C_off j + r))
    have e1 (i l) : Ev (fun x => exp (- -C_wa j*‖x-RR (C_wn j)‖^2) * (fn (sj j i) x * fn (sj j l) x)) (E j i l + 2*II (sj j i) (C_φ l)) := by
      have := Ev.bil (n := C_sz j) (w := fun x => exp (- -C_wa j*‖x-RR (C_wn j)‖^2)) (f := fun r => fn (C_χ (C_ix (C_off j + r)))) (A := fun r m => C_G (C_off j + r) m) (fun r h1 m h2 => by
        --> r : ℕ;  h1 : r < C_sz j;  m : ℕ;  h2 : m < C_sz j
        --> ⊢ Ev (fun x => … * (fn (C_χ (C_ix (C_off j + r))) x * fn (C_χ (C_ix (C_off j + m))) x)) (C_G (C_off j + r) m)
        simp only [C_G, (hr r h1).1, if_pos h2]
        --> ⊢ Ev … (C_tri (C_ix (C_off j + r)) (C_ix (C_off j + m)) (-C_wa j) (C_wn j))
        exact tri_ev (by linarith [(hr r h1).2.2, (hr m h2).2.2]) ..) (fun r => C_y i (C_off j + r)) (fun r => C_y l (C_off j + r))
      --> this : Ev (fun x => rexp (- -C_wa j * ‖x - RR (C_wn j)‖ ^ 2) * ((∑ i_1 ∈ range (C_sz j), C_y i (C_off j + i_1) * fn (C_χ (C_ix (C_off j + i_1))) x) * ∑ i ∈ range (C_sz j), C_y l (C_off j + i) * fn (C_χ (C_ix (C_off j + i))) x)) (∑ i_1 ∈ range (C_sz j), C_y i (C_off j + i_1) * ∑ j_1 ∈ range (C_sz j), C_y l (C_off j + j_1) * C_G (C_off j + i_1) j_1)
      simp only [sj, fn_lin, linL, E]
      --> ⊢ Ev (fun x => … * ((∑ i_1 ∈ range (C_sz j), C_y i (C_off j + i_1) * fn (C_χ (C_ix (C_off j + i_1))) x) * ∑ i ∈ range (C_sz j), C_y l (C_off j + i) * fn (C_χ (C_ix (C_off j + i))) x)) (∑ r ∈ range (C_sz j), C_y i (C_off j + r) * C_Gy l (C_off j + r) + 2 * ∑ i_1 ∈ range (C_sz j), C_y i (C_off j + i_1) * (II (C_χ (C_ix (C_off j + i_1)))) (C_φ l))
      refine ⟨this.1, this.2.trans ?_⟩
      --> ⊢ ∑ i_1 ∈ range (C_sz j), C_y i (C_off j + i_1) * ∑ j_1 ∈ range (C_sz j), C_y l (C_off j + j_1) * C_G (C_off j + i_1) j_1 = … + …
      rw [mul_sum, ← sum_add_distrib]
      --> ⊢ … = ∑ x ∈ range (C_sz j), (C_y i (C_off j + x) * C_Gy l (C_off j + x) + 2 * (C_y i (C_off j + x) * (II (C_χ (C_ix (C_off j + x)))) (C_φ l)))
      exact scg fun r h1 => by simp only [C_Gy_d, (hr r h1).1, C_SC_eq]; /-> r : ℕ;  h1 : r < C_sz j  ⊢ C_y i (C_off j + r) * ∑ j_1 ∈ range (C_sz j), C_y l (C_off j + j_1) * C_G (C_off j + r) j_1 = C_y i (C_off j + r) * (∑ j_1 ∈ range (C_sz j), C_y l (C_off j + j_1) * C_G (C_off j + r) j_1 - 2 * (II (C_χ (C_ix (C_off j + r)))) (C_φ l)) + 2 * (C_y i (C_off j + r) * (II (C_χ (C_ix (C_off j + r)))) (C_φ l)) -/ ring
    have e2 := Ev.bil (n := C_k) (f := fun i => fn (sj j i)) (fun i _ l _ => e1 i l) b b
    --> e2 : Ev (fun x => rexp (- -C_wa j * ‖x - RR (C_wn j)‖ ^ 2) * ((∑ i ∈ range C_k, b i * fn (sj j i) x) * ∑ i ∈ range C_k, b i * fn (sj j i) x)) (∑ i ∈ range C_k, b i * ∑ j_1 ∈ range C_k, b j_1 * (E j i j_1 + 2 * (II (sj j i)) (C_φ j_1)))
    simp only [← fn_lin] at e2
    --> e2 : Ev (fun x => … * (fn (lin C_k b (sj j)) x * fn (lin C_k b (sj j)) x)) …
    have := well (C_wap j) hb _ φ _ v e2
    --> this : 2 * (((Pot (fun x => rexp (-C_wa j * ‖x - RR (C_wn j)‖ ^ 2)) ⋯) φ) v - (II (lin C_k b (sj j))) v) ≤ C_beta * ((Pot (fun x => rexp (-C_wa j * ‖x - RR (C_wn j)‖ ^ 2)) ⋯) v) v + (((Pot (fun x => rexp (-C_wa j * ‖x - RR (C_wn j)‖ ^ 2)) ⋯) φ) φ - 2 * (II (lin C_k b (sj j))) φ + ∑ i ∈ range C_k, b i * ∑ j_1 ∈ range C_k, b j_1 * (E j i j_1 + 2 * (II (sj j i)) (C_φ j_1))) / C_beta
    rw [← quad_eq, quad_add, quad_mul, ← linQ] at this
    --> this : … ≤ … + (… + (quad C_k (E j) b + 2 * (II (lin C_k b (sj j))) (lin C_k b C_φ))) / C_beta
    unfold C_P; /-> ⊢ 2 * (((Pot (fun x => rexp (-C_wa j * ‖x - RR (C_wn j)‖ ^ 2)) ⋯) φ) v - (II (lin C_k b (sj j))) v) ≤ C_beta * ((Pot (fun x => rexp (-C_wa j * ‖x - RR (C_wn j)‖ ^ 2)) ⋯) v) v + (((Pot (fun x => rexp (-C_wa j * ‖x - RR (C_wn j)‖ ^ 2)) ⋯) φ) φ + quad C_k (E j) b) / C_beta -/ linear_combination this
  have w2 := sum_le_sum (s := range C_J) fun j hj => mul_le_mul_of_nonneg_left (w j (mem_range.1 hj)) (hw j (mem_range.1 hj)).1
  --> w2 : ∑ i ∈ range C_J, C_wc i * (2 * (((C_P i) φ) v - (II (lin C_k b (sj i))) v)) ≤ ∑ i ∈ range C_J, C_wc i * (C_beta * ((C_P i) v) v + (((C_P i) φ) φ + quad C_k (E i) b) / C_beta)
  have w3 : 2*(C_WW φ v - ∑ j ∈ range C_J, C_wc j * II (lin C_k b (sj j)) v) ≤ C_beta*C_WW v v + (C_WW φ φ + ∑ j ∈ range C_J, C_wc j * quad C_k (E j) b)/C_beta := by
    simp only [C_WW_eq, ← sum_sub_distrib, ← sum_add_distrib, mul_sum, sum_div]
    --> ⊢ ∑ i ∈ range C_J, 2 * (C_wc i * ((C_P i) φ) v - C_wc i * (II (lin C_k b (sj i))) v) ≤ ∑ x ∈ range C_J, (C_beta * (C_wc x * ((C_P x) v) v) + (C_wc x * ((C_P x) φ) φ + C_wc x * quad C_k (E x) b) / C_beta)
    convert w2 using 2 <;> first | rfl | ring
  have sv : II (lin C_k b s) v = ∑ j ∈ range C_J, C_wc j * II (lin C_k b (sj j)) v + C_e * II φ v + II (lin C_k b C_lam) v := by
    simp only [φ, linL, hs, map_add, map_smul, LinearMap.add_apply, LinearMap.smul_apply, smul_eq_mul, mul_add, sum_add_distrib, mul_sum]
    --> ⊢ ∑ x ∈ range C_k, ∑ i ∈ range C_J, b x * (C_wc i * (II (sj i x)) v) + ∑ x ∈ range C_k, b x * (C_e * (II (C_φ x)) v) + ∑ x ∈ range C_k, b x * (II (C_lam x)) v = ∑ x ∈ range C_J, ∑ i ∈ range C_k, C_wc x * (b i * (II (sj x i)) v) + ∑ i ∈ range C_k, C_e * (b i * (II (C_φ i)) v) + ∑ x ∈ range C_k, b x * (II (C_lam x)) v
    rw [sum_comm]; /-> ⊢ ∑ y ∈ range C_J, ∑ x ∈ range C_k, b x * (C_wc y * (II (sj y x)) v) + … + … = … -/ simp only [mul_left_comm]
  let H : BF := (0:ℝ) • C_B + (-(C_tau^2/C_eta)) • TT + (-C_beta⁻¹) • C_WW
  have hH (u v) : H u v = 0 * C_B u v - C_tau^2/C_eta * TT u v - C_WW u v / C_beta := by
    simp only [H, LinearMap.add_apply, LinearMap.smul_apply, smul_eq_mul]; /-> ⊢ 0 * (C_B u) v + -(C_tau ^ 2 / C_eta) * (TT u) v + -C_beta⁻¹ * (C_WW u) v = … -/ ring
  clear_value H
  have hK (i l) : C_K i l = H (C_φ i) (C_φ l) - C_eta⁻¹ * ((2*π)⁻¹ * Co (s i) (s l) - 2*C_tau * II (s i) (C_φ l)) - C_beta⁻¹ * ∑ j ∈ range C_J, C_wc j * E j i l := by
    have a (p q) : C_H p q = H (C_χ p) (C_χ q) := by simp only [C_H, C_zz, hH, C_B_eq, C_T_eq, C_W_eq, C_S_eq]; /-> ⊢ 0 * (C_tau * (TT (C_χ p)) (C_χ q) - (C_WW (C_χ p)) (C_χ q) - C_e * (II (C_χ p)) (C_χ q)) - (C_tau ^ 2 / C_eta * (TT (C_χ p)) (C_χ q) + (C_WW (C_χ p)) (C_χ q) / C_beta) = 0 * (C_tau * (TT (C_χ p)) (C_χ q) - (C_WW (C_χ p)) (C_χ q) - C_e * (II (C_χ p)) (C_χ q)) - C_tau ^ 2 / C_eta * (TT (C_χ p)) (C_χ q) - (C_WW (C_χ p)) (C_χ q) / C_beta -/ ring
    have c (p) : C_Ds l p = (2*π)⁻¹ * Co (C_χ p) (s l) - 2*C_tau * II (C_χ p) (C_φ l) := by simp only [C_Ds_d, s, linR, C_D_eq, C_SC_eq]; /-> ⊢ (∑ x ∈ range C_n, C_s l x * (Co (C_χ p)) (C_χ x)) / (2 * π) - 2 * C_tau * (II (C_χ p)) (C_φ l) = (2 * π)⁻¹ * ∑ x ∈ range C_n, C_s l x * (Co (C_χ p)) (C_χ x) - 2 * C_tau * (II (C_χ p)) (C_φ l) -/ ring
    simp only [C_K_d, div_eq_inv_mul]; congr 2
    --> ⊢ ∑ p ∈ range C_n1, C_C i p * C_HC l p = (H (C_φ i)) (C_φ l)
    · rw [C_φ, linL]; /-> ⊢ ∑ p ∈ range C_n1, C_C i p * C_HC l p = ∑ i_1 ∈ range C_n1, C_C i i_1 * (H (C_χ i_1)) (C_φ l) -/ simp only [C_φ, linR, C_HC_d, a]
    --> ⊢ C_eta⁻¹ * ∑ p ∈ range C_n, C_s i p * C_Ds l p = …
    · congr 1; simp only [c, s, linL, mul_sum, ← sum_sub_distrib]; /-> ⊢ ∑ x ∈ range C_n, C_s i x * ((2 * π)⁻¹ * (Co (C_χ x)) (lin C_n (C_s l) C_χ) - 2 * C_tau * (II (C_χ x)) (C_φ l)) = ∑ x ∈ range C_n, ((2 * π)⁻¹ * (C_s i x * (Co (C_χ x)) (lin C_n (C_s l) C_χ)) - 2 * C_tau * (C_s i x * (II (C_χ x)) (C_φ l))) -/ exact scg fun _ _ => by ring
  rw [quad_cg b fun i _ l _ => hK i l]
  --> ⊢ 2 * (II (lin C_k b C_lam)) v + quad C_k (fun i l => (H (C_φ i)) (C_φ l) - C_eta⁻¹ * ((2 * π)⁻¹ * (Co (s i)) (s l) - 2 * C_tau * (II (s i)) (C_φ l)) - C_beta⁻¹ * ∑ j ∈ range C_J, C_wc j * E j i l) b - C_eta * (TT v) v - C_beta * (C_WW v) v ≤ …
  simp only [quad_sub, quad_mul, quad_sum, ← linQ]
  --> ⊢ 2 * (II (lin C_k b C_lam)) v + ((H (lin C_k b C_φ)) (lin C_k b C_φ) - C_eta⁻¹ * ((2 * π)⁻¹ * (Co (lin C_k b s)) (lin C_k b s) - 2 * C_tau * (II (lin C_k b s)) (lin C_k b C_φ)) - C_beta⁻¹ * ∑ x ∈ range C_J, C_wc x * quad C_k (E x) b) - C_eta * (TT v) v - C_beta * (C_WW v) v ≤ …
  have m := hm (lin C_k b s) (C_eta • v + C_tau • φ)
  --> m : 2 * (II (lin C_k b s)) (C_eta • v + C_tau • φ) - (Co (lin C_k b s)) (lin C_k b s) / (2 * π) ≤ (TT (C_eta • v + C_tau • φ)) (C_eta • v + C_tau • φ)
  simp only [map_add, map_smul, LinearMap.add_apply, LinearMap.smul_apply, smul_eq_mul, TT_s v φ] at m
  --> m : 2 * (C_eta * (II (lin C_k b s)) v + C_tau * (II (lin C_k b s)) φ) - … ≤ C_eta * (C_eta * (TT v) v + C_tau * (TT φ) v) + C_tau * (C_eta * (TT φ) v + C_tau * (TT φ) φ)
  have m2 : 2*II (lin C_k b s) v + C_eta⁻¹*(2*C_tau*II (lin C_k b s) φ - Co (lin C_k b s) (lin C_k b s)/(2*π) - C_tau^2*TT φ φ) ≤ C_eta*TT v v + 2*C_tau*TT φ v := by
    refine le_of_mul_le_mul_left ?_ he
    --> ⊢ C_eta * (2 * (II (lin C_k b s)) v + …) ≤ C_eta * (C_eta * (TT v) v + 2 * C_tau * (TT φ) v)
    rw [mul_add, mul_inv_cancel_left₀ he.ne']; /-> ⊢ C_eta * (2 * (II (lin C_k b s)) v) + … ≤ … -/ linarith
  simp only [hH, C_B_eq, φ] at m2 w3 sv ⊢
  --> w3 : 2 * ((C_WW (lin C_k b C_φ)) v - …) ≤ C_beta * (C_WW v) v + ((C_WW (lin C_k b C_φ)) (lin C_k b C_φ) + …) / C_beta
  --> sv : (II (lin C_k b s)) v = … + C_e * (II (lin C_k b C_φ)) v + (II (lin C_k b C_lam)) v
  --> m2 : 2 * (II (lin C_k b s)) v + C_eta⁻¹ * (2 * C_tau * (II (lin C_k b s)) (lin C_k b C_φ) - … - C_tau ^ 2 * (TT (lin C_k b C_φ)) (lin C_k b C_φ)) ≤ C_eta * (TT v) v + 2 * C_tau * (TT (lin C_k b C_φ)) v
  --> ⊢ (long)
  linear_combination m2 + w3 - 2*sv
end AD
end
end

-- Module CrC
def CrC.Facts : Prop :=
  (((Numerics.«C_tau») = (1 : ℝ)) ∧ (((0 : ℝ) < (Numerics.«C_ka»)) ∧ (((Numerics.«C_k») = (30 : ℕ)) ∧ ((∀ «j» : ℕ, «j» < (Numerics.«C_J») → ((Numerics.«C_wn» «j») = (15 : ℕ))) ∧ (∀ «p» : ℕ, «p» < (Numerics.«C_n») → ((Numerics.«C_cn» «p») = (15 : ℕ))))))) ∧
  (Numerics.psd … (the rest restates the numerics in Lean)
section
noncomputable section
namespace AD
open QM Real Finset Numerics
def C_Y (x : Space) := ∑ j ∈ range C_J, C_wc j * exp (-C_wa j*‖x‖^2)
theorem C_evY (h : CrC.Facts) (u v : TS) : Ev (fun x => C_Y x * (fn u x * fn v x)) (C_WW u v) := by
  rw [C_WW_eq]; refine (Ev.sum C_wc fun j _ => ev_pot (wt_g (C_wap j) (RR (C_wn j))) u v).cg fun x => ?_
  --> x : Space
  --> ⊢ C_Y x * (fn u x * fn v x) = ∑ i ∈ range C_J, C_wc i * (rexp (-C_wa i * ‖x - RR (C_wn i)‖ ^ 2) * (fn u x * fn v x))
  rw [C_Y, sum_mul]; /-> ⊢ ∑ i ∈ range C_J, C_wc i * rexp (-C_wa i * ‖x‖ ^ 2) * (fn u x * fn v x) = … -/ exact scg fun j hj => by rw [h.1.2.2.2.1 j hj, RR15, sub_zero, mul_assoc]
theorem C_cr (g : GenC.Facts) (h : CrC.Facts) (v : TS) :
    0 ≤ (1+C_eta)*TT v v - (1-C_beta)*C_WW v v - C_e*II v v + 10/9*∑ i ∈ range C_k, II (C_lam i) v^2 := by
  have eY := C_evY h
  --> eY : ∀ (u v : ↥TS), Ev (fun x => C_Y x * (fn u x * fn v x)) ((C_WW u) v)
  obtain ⟨⟨t1, hκ, hk, -⟩, p1, p2, r1, -⟩ := h
  --> t1 : C_tau = 1;  hκ : 0 < C_ka;  hk : C_k = 30
  --> p1 : psd C_k fun i l => -∑ p ∈ range C_n1, C_C i p * C_BC l p - if i = l then 1 else 0
  --> p2 : psd C_k fun i l => C_K i l + if i = l then 0.1 else 0
  --> r1 : ∀ i < 1400, C_e + C_ka ^ 2 / 2 ≤ C_R1 (mesh i) (mesh (i + 1)) 0 + ∑ k ∈ range 5, min 0 (C_R1 (mesh i) (mesh (i + 1)) (k + 1))
  have wY : Weight C_Y := by have := wt_sum C_J C_wc C_wa C_wap fun _ => 0; simp only [sub_zero] at this; /-> this : Weight fun x => ∑ x_1 ∈ range C_J, C_wc x_1 * rexp (-C_wa x_1 * ‖x‖ ^ 2) -/ exact this
  have hV : Weight fun x => -C_Y x := by fun_prop
  have few : FewBelow Trial (form₁ fun x => -C_Y x) C_e C_k := few_hyd (n := 4) hV hκ (by rw [hk]; decide +kernel) fun x hx => by
    --> x : Space;  hx : x ≠ 0  ⊢ C_e + C_ka ^ 2 / 2 ≤ C_ka * (↑4 + 1) / ‖x‖ + -C_Y x
    have := mesh_le ((minorant_poles 0 (C_ka*((4:ℝ)+1)) (.inr ⟨rfl, by positivity⟩)).add (.sum (J := C_J) fun j _ => minorant_gaussian (-C_wc j) (C_wap j).le)) r1 (norm_pos_iff.2 hx)
    --> this : C_e + C_ka ^ 2 / 2 ≤ 0 / ‖x‖ ^ 2 + C_ka * (4 + 1) / ‖x‖ + ∑ j ∈ range C_J, -C_wc j * rexp (-C_wa j * ‖x‖ ^ 2)
    simpa [C_Y] using this
  have e (u v : TS) : form₁ (fun x => -C_Y x) (fn u) (fn v) - C_e * ∫ x, fn u x * fn v x = C_B u v := by
    rw [form_eq hV, Pot_eq, C_B_eq, t1, II_eq, ← (eY u v).2]; simp only [neg_mul, integral_neg]; /-> ⊢ ((TT u) v + -∫ (a : Space), C_Y a * (fn u a * fn v a)) - … = (1 * (TT u) v - ∫ (x : Space), C_Y x * (fn u x * fn v x)) - C_e * ∫ (x : Space), fn u x * fn v x -/ ring
  have f := ((isL2Form_form₁ hV).shift C_e).finite_rank_le (n := C_k) (u := fun i => fn (C_φ i)) (d := fun _ => 1) (by simpa only [FewBelow, sq] using few) (fun i _ => tr _) (by simp)
    (psd_congr p1 fun i _ l _ => by
      --> i : ℕ;  x✝¹ : i < C_k;  l : ℕ;  x✝ : l < C_k
      --> ⊢ (-∑ p ∈ range C_n1, C_C i p * C_BC l p - if i = l then 1 else 0) = -(form₁ (fun x => -C_Y x) (fn (C_φ i)) (fn (C_φ l)) - C_e * ∫ (x : Space), fn (C_φ i) x * fn (C_φ l) x) - if i = l then 1 else 0
      rw [e, C_φ, linL]; simp only [C_φ, linR, C_BC]; simp only [C_B_eq, t1, one_mul, C_T_eq, C_W_eq, C_S_eq]) (fn v) (tr v)
  --> f : 0 ≤ (form₁ (fun x => -C_Y x) (fn v) (fn v) - C_e * ∫ (x : Space), fn v x * fn v x) + ∑ i ∈ range C_k, (form₁ (fun x => -C_Y x) (fn (C_φ i)) (fn v) - C_e * ∫ (x : Space), fn (C_φ i) x * fn v x) ^ 2 / 1
  simp only [e, div_one] at f
  --> f : 0 ≤ (C_B v) v + ∑ x ∈ range C_k, (C_B (C_φ x)) v ^ 2
  have a := C_gen g (fun i => -C_B (C_φ i) v) v
  --> a : (2 * (II (lin C_k (fun i => -(C_B (C_φ i)) v) C_lam)) v + quad C_k C_K fun i => -(C_B (C_φ i)) v) - C_eta * (TT v) v - C_beta * (C_WW v) v ≤ 0 * (C_B (lin C_k (fun i => -(C_B (C_φ i)) v) C_φ)) (lin C_k (fun i => -(C_B (C_φ i)) v) C_φ) + 2 * (C_B (lin C_k (fun i => -(C_B (C_φ i)) v) C_φ)) v
  have b : 0 ≤ quad _ _ _ := p2 fun i => -C_B (C_φ i) v
  --> b : 0 ≤ quad C_k (fun i l => C_K i l + if i = l then 0.1 else 0) fun i => -(C_B (C_φ i)) v
  rw [quad_add, quad_diagonal] at b
  --> b : 0 ≤ (quad C_k C_K fun i => -(C_B (C_φ i)) v) + ∑ i ∈ range C_k, 0.1 * (-(C_B (C_φ i)) v) ^ 2
  rw [zero_mul, linL, linL] at a
  --> a : (2 * ∑ i ∈ range C_k, -(C_B (C_φ i)) v * (II (C_lam i)) v + …) - C_eta * (TT v) v - C_beta * (C_WW v) v ≤ 0 + 2 * ∑ i ∈ range C_k, -(C_B (C_φ i)) v * (C_B (C_φ i)) v
  have c : 0 ≤ ∑ i ∈ range C_k, (10/9*II (C_lam i) v^2 + 2*(-C_B (C_φ i) v*II (C_lam i) v) - 0.1*(-C_B (C_φ i) v)^2 - 2*(-C_B (C_φ i) v*C_B (C_φ i) v) - C_B (C_φ i) v^2) :=
    sum_nonneg fun i _ => by nlinarith [sq_nonneg (10*II (C_lam i) v - 9*C_B (C_φ i) v)]
  simp only [sum_add_distrib, sum_sub_distrib, ← mul_sum] at b c
  --> b : 0 ≤ (quad C_k C_K fun i => -(C_B (C_φ i)) v) + 0.1 * ∑ i ∈ range C_k, (-(C_B (C_φ i)) v) ^ 2
  --> c : 0 ≤ 10 / 9 * ∑ i ∈ range C_k, (II (C_lam i)) v ^ 2 + 2 * ∑ i ∈ range C_k, -(C_B (C_φ i)) v * (II (C_lam i)) v - 0.1 * ∑ i ∈ range C_k, (-(C_B (C_φ i)) v) ^ 2 - 2 * ∑ i ∈ range C_k, -(C_B (C_φ i)) v * (C_B (C_φ i)) v - ∑ x ∈ range C_k, (C_B (C_φ x)) v ^ 2
  rw [C_B_eq v v, t1] at f
  --> f : 0 ≤ 1 * (TT v) v - (C_WW v) v - C_e * (II v) v + ∑ x ∈ range C_k, (C_B (C_φ x)) v ^ 2
  linarith
theorem C_atom (g : GenC.Facts) (h : CrC.Facts) (s : Sh.Facts) (a) (ha : a < 15) (t : aty a = 1) : Atom a := by
  intro u hu
  --> u : ↥TS;  hu : Test (fn u)
  --> ⊢ ∃ g z, Ev g z ∧ 0 ≤ z + 10 / 9 * om a * ∑ r ∈ range (fk a), (II (ell (fo a + r))) u ^ 2 ∧ ∀ (x : Space), x ≠ RR a → g x ≤ kw a * rexp (-(2 * af a) * ‖x - RR a‖ ^ 2) / 2 * gradSq (fn u) x + (dl a - (1 + M_beta) * Wa a ‖x - RR a‖) * fn u x ^ 2
  obtain ⟨hk, hw, hi, hL, r2⟩ := (h.2.2.2.2.1 a ha).resolve_left (not_not.2 t)
  --> hk : fk a = C_k;  hw : om a * (1 + C_eta) ≤ kw a
  --> hi : ∀ p < C_n, fi a p < M_n ∧ (∑ i ∈ range C_k, |C_Lm i p| = 0 ∨ M_ex (fi a p) = C_ex p + af a ∧ M_cn (fi a p) = a ∧ M_pw (fi a p) = C_pw p)
  --> hL : ∀ i < C_k, ∀ q < M_n, M_L (fo a + i) q = ∑ p ∈ range C_n, if fi a p = q then C_Lm i p else 0
  --> r2 : ∀ i < 1400, -dl a ≤ C_R2 a (mesh i) (mesh (i + 1)) 0 + ∑ k ∈ range 5, min 0 (C_R2 a (mesh i) (mesh (i + 1)) (k + 1))
  obtain ⟨o0, a0, -⟩ := s.1 a ha
  --> o0 : 0 ≤ om a;  a0 : 0 < af a
  have tu := test_sh hu (-RR a)
  --> tu : Test fun y => fn u (y - -RR a)
  obtain ⟨v, hv⟩ : ∃ v : TS, fn v = fun y => gto (af a) 0 0 y * fn u (y - -RR a) := ⟨⟨_, (tu.smooth_mul contDiff_gto).trial⟩, rfl⟩
  have e1 := ev_loc (af a) tu
  --> e1 : Ev (fun x => rexp (-(2 * af a) * ‖x‖ ^ 2) * (gradSq (fun y => fn u (y - -RR a)) x - (4 * af a ^ 2 * ‖x‖ ^ 2 - 6 * af a) * fn u (x - -RR a) ^ 2)) (∫ (x : Space), gradSq (fun y => gto (af a) 0 0 y * fn u (y - -RR a)) x)
  rw [← hv, (ev_TT v).2] at e1
  --> e1 : Ev … (2 * (TT v) v)
  have e := (((e1.mul ((1+C_eta)/2)).add ((C_evY h v v).mul (-(1-C_beta)))).add ((ev_II v).mul (-C_e))).mul (om a)
  --> e : Ev (fun x => om a * ((1 + C_eta) / 2 * (rexp (-(2 * af a) * ‖x‖ ^ 2) * (gradSq (fun y => fn u (y - -RR a)) x - (4 * af a ^ 2 * ‖x‖ ^ 2 - 6 * af a) * fn u (x - -RR a) ^ 2)) + -(1 - C_beta) * (C_Y x * (fn v x * fn v x)) + -C_e * fn v x ^ 2)) (om a * ((1 + C_eta) / 2 * (2 * (TT v) v) + -(1 - C_beta) * (C_WW v) v + -C_e * (II v) v))
  refine ⟨_, _, ⟨e.1.comp_sub_right (RR a), (integral_sub_right_eq_self _ (RR a)).trans e.2⟩, ?_, fun x hx => ?_⟩
  --> ⊢ 0 ≤ om a * ((1 + C_eta) / 2 * (2 * (TT v) v) + -(1 - C_beta) * (C_WW v) v + -C_e * (II v) v) + …
  · have : ∑ r ∈ range (fk a), II (ell (fo a+r)) u^2 = ∑ r ∈ range C_k, II (C_lam r) v^2 := by
      rw [hk]; refine scg fun i hi' => ?_
      --> i : ℕ;  hi' : i < C_k  ⊢ (II (ell (fo a + i))) u ^ 2 = (II (C_lam i)) v ^ 2
      rw [ell_eq (fun p hp => (hi p hp).1) (hL i hi'), C_lam, linL, linL]; congr 1
      --> ⊢ ∑ i_1 ∈ range C_n, C_Lm i i_1 * (II (M_χ (fi a i_1))) u = ∑ i_1 ∈ range C_n, C_Lm i i_1 * (II (C_χ i_1)) v
      refine scg fun p hp => ?_
      --> p : ℕ;  hp : p < C_n  ⊢ C_Lm i p * (II (M_χ (fi a p))) u = C_Lm i p * (II (C_χ p)) v
      obtain ⟨-, h0 | ⟨h1, h2, h3⟩⟩ := hi p hp
      --> h0 : ∑ i ∈ range C_k, |C_Lm i p| = 0
      · rw [abs_eq_zero.1 ((sum_eq_zero_iff_of_nonneg fun _ _ => abs_nonneg _).1 h0 i (mem_range.2 hi')), zero_mul, zero_mul]
      --> h1 : M_ex (fi a p) = C_ex p + af a;  h2 : M_cn (fi a p) = a;  h3 : M_pw (fi a p) = C_pw p
      rw [II_eq, II_eq, ← integral_add_right_eq_self _ (RR a)]; congr 2; ext x
      --> x : Space  ⊢ fn (M_χ (fi a p)) (x + RR a) * fn u (x + RR a) = fn (C_χ p) x * fn v x
      simp only [M_χ, C_χ, fn_GG]
      --> ⊢ gto (M_ex (fi a p)) (RR (M_cn (fi a p))) (dg (M_pw (fi a p))) (x + RR a) * fn u (x + RR a) = gto (C_ex p) (RR (C_cn p)) (dg (C_pw p)) x * fn v x
      simp [hv, h1, h2, h3, h.1.2.2.2.2 p hp, RR15, gto, add_mul, exp_add]; /-> ⊢ (∏ x_1, x.ofLp x_1 ^ dg (C_pw p) x_1) * (rexp (-(af a * ‖x‖ ^ 2)) * rexp (-(C_ex p * ‖x‖ ^ 2))) * fn u (x + RR a) = (∏ x_1, x.ofLp x_1 ^ dg (C_pw p) x_1) * rexp (-(C_ex p * ‖x‖ ^ 2)) * (rexp (-(af a * ‖x‖ ^ 2)) * fn u (x + RR a)) -/ ring
    rw [this]; /-> ⊢ 0 ≤ … + 10 / 9 * om a * ∑ r ∈ range C_k, (II (C_lam r)) v ^ 2 -/ linear_combination om a * C_cr g h v
  --> x : Space;  hx : x ≠ RR a
  --> ⊢ om a * ((1 + C_eta) / 2 * (rexp (-(2 * af a) * ‖x - RR a‖ ^ 2) * (gradSq (fun y => fn u (y - -RR a)) (x - RR a) - (4 * af a ^ 2 * ‖x - RR a‖ ^ 2 - 6 * af a) * fn u (x - RR a - -RR a) ^ 2)) + -(1 - C_beta) * (C_Y (x - RR a) * (fn v (x - RR a) * fn v (x - RR a))) + -C_e * fn v (x - RR a) ^ 2) ≤ …
  · have a2 : 0 < 2*af a := by positivity
    have r := mesh_le ((((minorant_shell (om a*(1+C_eta)*2*af a^2) a2).add (minorant_gaussian (om a*(C_e-(1+C_eta)*3*af a)) a2.le)).add
      (.sum (J := C_J) fun j _ => minorant_gaussian (om a*(1-C_beta)*C_wc j) (add_pos (C_wap j) a2).le)).add (.sum (J := M_J) fun j _ => minorant_gaussian (-(1+M_beta)*awc a j) (M_wap j).le)) r2 (norm_sub_pos_iff.2 hx)
    --> r : -dl a ≤ om a * (1 + C_eta) * 2 * af a ^ 2 * ‖x - RR a‖ ^ 2 * rexp (-(2 * af a) * ‖x - RR a‖ ^ 2) + om a * (C_e - (1 + C_eta) * 3 * af a) * rexp (-(2 * af a) * ‖x - RR a‖ ^ 2) + ∑ j ∈ range C_J, om a * (1 - C_beta) * C_wc j * rexp (-(C_wa j + 2 * af a) * ‖x - RR a‖ ^ 2) + ∑ j ∈ range M_J, -(1 + M_beta) * awc a j * rexp (-M_wa j * ‖x - RR a‖ ^ 2)
    have s1 : ∑ j ∈ range C_J, om a*(1-C_beta)*C_wc j * exp (-(C_wa j+2*af a)*‖x-RR a‖^2) = om a*(1-C_beta)*exp (-(2*af a)*‖x-RR a‖^2)*C_Y (x-RR a) := by
      rw [C_Y, mul_sum]; /-> ⊢ … = ∑ i ∈ range C_J, … * (C_wc i * rexp (-C_wa i * ‖x - RR a‖ ^ 2)) -/ exact scg fun j _ => by rw [neg_add, add_mul, exp_add]; /-> j : ℕ;  x✝ : j < C_J  ⊢ om a * (1 - C_beta) * C_wc j * (rexp (-C_wa j * ‖x - RR a‖ ^ 2) * rexp (-(2 * af a) * ‖x - RR a‖ ^ 2)) = … * (C_wc j * rexp (-C_wa j * ‖x - RR a‖ ^ 2)) -/ ring
    have s2 : ∑ j ∈ range M_J, -(1+M_beta)*awc a j * exp (-M_wa j*‖x-RR a‖^2) = -(1+M_beta)*Wa a ‖x-RR a‖ := by simp only [Wa, mul_sum, mul_assoc]
    have s3 : fn v (x-RR a)^2 = exp (-(2*af a)*‖x-RR a‖^2) * fn u x^2 := by
      rw [hv]; simp only [mul_pow]; congr 1
      --> ⊢ gto (af a) 0 0 (x - RR a) ^ 2 = rexp (-(2 * af a) * ‖x - RR a‖ ^ 2)
      · simp [gto, ← exp_nat_mul]; ring
      --> ⊢ fn u (x - RR a - -RR a) ^ 2 = fn u x ^ 2
      · simp
    have s4 : gradSq (fun y => fn u (y - -RR a)) (x-RR a) = gradSq (fn u) x := by simp only [gradSq, pd_translate]; simp
    rw [s1, s2] at r
    --> r : -dl a ≤ … + om a * (1 - C_beta) * rexp (-(2 * af a) * ‖x - RR a‖ ^ 2) * C_Y (x - RR a) + -(1 + M_beta) * Wa a ‖x - RR a‖
    rw [← sq, s3, s4, show x - RR a - -RR a = x by simp]
    --> ⊢ om a * ((1 + C_eta) / 2 * (rexp (-(2 * af a) * ‖x - RR a‖ ^ 2) * (gradSq (fn u) x - … * fn u x ^ 2)) + -(1 - C_beta) * (C_Y (x - RR a) * (rexp (-(2 * af a) * ‖x - RR a‖ ^ 2) * fn u x ^ 2)) + -C_e * (rexp (-(2 * af a) * ‖x - RR a‖ ^ 2) * fn u x ^ 2)) ≤ …
    have := gs_nn (fn u) x
    --> this : 0 ≤ gradSq (fn u) x
    linear_combination fn u x^2 * r + exp (-(2*af a)*‖x-RR a‖^2)/2 * gradSq (fn u) x * hw
end AD
end
end

-- Module GenH
def GenH.Facts : Prop :=
  (((0 : ℝ) < (Numerics.«H_eta»)) ∧ (((0 : ℝ) < (Numerics.«H_beta»)) ∧ ((Numerics.«H_n1») ≤ (Numerics.«H_n»)))) ∧
  (∀ «j» : ℕ, «j» < (Numerics.«H_J») → (((0 : ℝ) ≤ (Numerics.«H_wc» «j»)) ∧ (∀ «r» : ℕ, «r» < (Numerics.«H_sz» «j») → (((Numerics.«H_wl» ((Numerics.«H_off» «j») + «r»)) = «j») ∧ (((Numerics.«H_ix» ((Numerics.«H_off» «j») + «r»)) < (Numerics.«H_n»)) ∧ ((Numerics.«H_wa» «j») < ((2 : ℝ) * (Numerics.«H_ex» (Numerics.«H_ix» ((Numerics.«H_off» «j») + «r»)))))))))) ∧
  True
section
noncomputable section
namespace AD
open QM Real Finset Numerics
theorem H_SC_d (i p) : H_SC i p = ∑ q ∈ range H_n1, H_C i q * H_S p q := dot_eq H_n1 (H_C i) (H_S p) _ _ (fun _ => rfl) fun _ => rfl
theorem H_HC_d (i p) : H_HC i p = ∑ q ∈ range H_n1, H_C i q * H_H p q := dot_eq H_n1 (H_C i) (H_H p) _ _ (fun _ => rfl) fun _ => rfl
theorem H_Ds_d (i p) : H_Ds i p = (∑ q ∈ range H_n, H_s i q * H_D p q)/(2*π) - 2*H_tau*H_SC i p := by
  rw [← dot_eq H_n (H_s i) (H_D p) (H_zs i) (H_zD p) (fun _ => rfl) fun _ => rfl]; /-> ⊢ H_Ds i p = (∑ b ∈ range (H_n / 32 + 1), if H_zs i b = 0 ∨ H_zD p b = 0 then 0 else ∑ z ∈ range (min 32 (H_n - 32 * b)), H_s i (32 * b + z) * H_D p (32 * b + z)) / (2 * π) - 2 * H_tau * H_SC i p -/ rfl
theorem H_Gy_d (i r) : H_Gy i r = ∑ m ∈ range (H_sz (H_wl r)), H_y i (H_off (H_wl r) + m) * H_G r m - 2*H_SC i (H_ix r) := by
  rw [← dot_eq _ (fun m => H_y i (H_off (H_wl r) + m)) (H_G r) (H_zy i (H_wl r)) (H_zG r) (fun _ => rfl) fun _ => rfl]; /-> ⊢ H_Gy i r = (∑ b ∈ range (H_sz (H_wl r) / 32 + 1), if H_zy i (H_wl r) b = 0 ∨ H_zG r b = 0 then 0 else ∑ z ∈ range (min 32 (H_sz (H_wl r) - 32 * b)), H_y i (H_off (H_wl r) + (32 * b + z)) * H_G r (32 * b + z)) - 2 * H_SC i (H_ix r) -/ rfl
theorem H_K_d (i l) : H_K i l = ∑ p ∈ range H_n1, H_C i p * H_HC l p - (∑ p ∈ range H_n, H_s i p * H_Ds l p)/H_eta - (∑ j ∈ range H_J, H_wc j * ∑ r ∈ range (H_sz j), H_y i (H_off j + r) * H_Gy l (H_off j + r))/H_beta := by
  rw [← dot_eq H_n1 (H_C i) (H_HC l) (H_zC i) (H_zHC l) (fun _ => rfl) fun _ => rfl, ← dot_eq H_n (H_s i) (H_Ds l) (H_zs i) (H_zDs l) (fun _ => rfl) fun _ => rfl]
  --> ⊢ H_K i l = (∑ b ∈ range (H_n1 / 32 + 1), if H_zC i b = 0 ∨ H_zHC l b = 0 then 0 else ∑ z ∈ range (min 32 (H_n1 - 32 * b)), H_C i (32 * b + z) * H_HC l (32 * b + z)) - (∑ b ∈ range (H_n / 32 + 1), if H_zs i b = 0 ∨ H_zDs l b = 0 then 0 else ∑ z ∈ range (min 32 (H_n - 32 * b)), H_s i (32 * b + z) * H_Ds l (32 * b + z)) / H_eta - …
  simp only [← fun j => dot_eq (H_sz j) (fun m => H_y i (H_off j + m)) (fun m => H_Gy l (H_off j + m)) (H_zy i j) (H_zGy l j) (fun _ => rfl) fun _ => rfl]; /-> ⊢ H_K i l = … - (∑ x ∈ range H_J, H_wc x * ∑ b ∈ range (H_sz x / 32 + 1), if H_zy i x b = 0 ∨ H_zGy l x b = 0 then 0 else ∑ z ∈ range (min 32 (H_sz x - 32 * b)), H_y i (H_off x + (32 * b + z)) * H_Gy l (H_off x + (32 * b + z))) / H_beta -/ rfl
theorem H_exp (p) : 0 < H_ex p := pos_pos _
def H_χ (p : ℕ) : TS := GG (H_ex p) (H_exp p) (H_cn p) (H_pw p)
def H_φ (i : ℕ) : TS := lin H_n1 (H_C i) H_χ
def H_lam (i : ℕ) : TS := lin H_n (H_Lm i) H_χ
theorem H_wap (j) : 0 < H_wa j := pos_pos _
def H_P (j : ℕ) : BF := Pot _ (wt_g (H_wap j) (RR (H_wn j)))
def H_WW : BF := ∑ j ∈ range H_J, H_wc j • H_P j
theorem H_WW_eq (u v) : H_WW u v = ∑ j ∈ range H_J, H_wc j * H_P j u v := by simp [H_WW]
theorem H_WW_s : Sy H_WW := fun u v => by simp only [H_WW_eq, H_P, Pot_s _ _ u v]
def H_B : BF := H_tau • TT + (-1:ℝ) • H_WW + (-H_e) • II
theorem H_B_eq (u v) : H_B u v = H_tau * TT u v - H_WW u v - H_e * II u v := by simp [H_B]; /-> ⊢ H_tau * (TT u) v + -(H_WW u) v + -(H_e * (II u) v) = H_tau * (TT u) v - (H_WW u) v - H_e * (II u) v -/ ring
theorem H_S_eq (p q) : H_S p q = II (H_χ p) (H_χ q) := (II_GG ..).symm
theorem H_SC_eq (i p) : H_SC i p = II (H_χ p) (H_φ i) := by simp only [H_SC_d, H_φ, linR, H_S_eq]
theorem H_T_eq (p q) : H_T p q = TT (H_χ p) (H_χ q) := by
  rw [← sym_tab TT_s]; /-> ⊢ H_T p q = if q ≤ p then (TT (H_χ p)) (H_χ q) else if p ≤ q then (TT (H_χ q)) (H_χ p) else 0 -/ simp +contextual only [H_T, H_T0, H_χ, TT_GG, if_true]
theorem H_D_eq (p q) : H_D p q = Co (H_χ p) (H_χ q) := by
  rw [← sym_tab Co_s]; /-> ⊢ H_D p q = if q ≤ p then (Co (H_χ p)) (H_χ q) else if p ≤ q then (Co (H_χ q)) (H_χ p) else 0 -/ simp +contextual only [H_D, H_D0, H_χ, Co_GG, if_true]
theorem H_PW_eq (p q s u) : H_PW p q s u = ∑ j ∈ range H_J, H_wc j * H_tri p q (H_wa j) (H_wn j) :=
  ite_eq_right_iff.2 fun ⟨a, b, c, d⟩ => by simp only [H_PF, a, b, c, d, H_tri, tri]
theorem H_W_eq (p q) : H_W p q = H_WW (H_χ p) (H_χ q) := by
  have this (j p q) : H_P j (H_χ p) (H_χ q) = H_tri p q (H_wa j) (H_wn j) := (tri_ev (add_pos (add_pos (pos_pos _) (pos_pos _)) (H_wap j)) ..).2
  rw [← sym_tab H_WW_s]; /-> ⊢ H_W p q = if q ≤ p then (H_WW (H_χ p)) (H_χ q) else if p ≤ q then (H_WW (H_χ q)) (H_χ p) else 0 -/ simp +contextual only [H_W, H_W0, H_PW_eq, H_WW_eq, this, if_true]
theorem H_use_eq (i p j) : (if H_use p j = 0 then 0 else H_wc j * ∑ r ∈ range (H_sz j), if H_ix (H_off j + r) = p then H_y i (H_off j + r) else 0) = H_wc j * ∑ r ∈ range (H_sz j), if H_ix (H_off j + r) = p then H_y i (H_off j + r) else 0 := by
  refine ite_eq_right_iff.2 fun h => ?_
  --> h : H_use p j = 0
  --> ⊢ 0 = H_wc j * ∑ r ∈ range (H_sz j), if H_ix (H_off j + r) = p then H_y i (H_off j + r) else 0
  rw [sum_eq_zero fun r hr => if_neg (by simpa using sum_eq_zero_iff.1 h r hr), mul_zero]
theorem H_gen (h : GenH.Facts) (b : ℕ → ℝ) (v : TS) :
    2 * II (lin H_k b H_lam) v + quad H_k H_K b - H_eta * TT v v - H_beta * H_WW v v ≤ 0 * H_B (lin H_k b H_φ) (lin H_k b H_φ) + 2 * H_B (lin H_k b H_φ) v := by
  obtain ⟨⟨he, hb, hn⟩, hw, -⟩ := h
  --> he : 0 < H_eta;  hb : 0 < H_beta;  hn : H_n1 ≤ H_n
  --> hw : ∀ j < H_J, 0 ≤ H_wc j ∧ ∀ r < H_sz j, H_wl (H_off j + r) = j ∧ H_ix (H_off j + r) < H_n ∧ H_wa j < 2 * H_ex (H_ix (H_off j + r))
  try simp only [mem_range] at hw
  let sj (j i : ℕ) : TS := lin (H_sz j) (fun r => H_y i (H_off j + r)) fun r => H_χ (H_ix (H_off j + r))
  let s (i : ℕ) : TS := lin H_n (H_s i) H_χ
  have hs (i) : s i = lin H_J H_wc (sj · i) + H_e • H_φ i + H_lam i := by
    have a : lin H_J H_wc (sj · i) = lin H_J H_wc fun j => lin H_n (fun p => ∑ r ∈ range (H_sz j), if H_ix (H_off j + r) = p then H_y i (H_off j + r) else 0) H_χ :=
      scg fun j hj => by beta_reduce; /-> j : ℕ;  hj : j < H_J  ⊢ H_wc j • sj j i = H_wc j • lin H_n (fun p => ∑ r ∈ range (H_sz j), if H_ix (H_off j + r) = p then H_y i (H_off j + r) else 0) H_χ -/ rw [lin_scatter fun r hr => ((hw j hj).2 r hr).2.1]
    have c : H_φ i = lin H_n (fun p => if p < H_n1 then H_C i p else 0) H_χ := by
      simp only [H_φ, lin, ite_smul, zero_smul, ← sum_filter]; congr 1; ext p; simp; /-> p : ℕ  ⊢ p < H_n1 → p < H_n -/ omega
    rw [a, c, lin_lin]; /-> ⊢ s i = lin H_n (fun p => ∑ i_1 ∈ range H_J, H_wc i_1 * ∑ r ∈ range (H_sz i_1), if H_ix (H_off i_1 + r) = p then H_y i (H_off i_1 + r) else 0) H_χ + H_e • lin H_n (fun p => if p < H_n1 then H_C i p else 0) H_χ + H_lam i -/ simp only [s, H_s, H_use_eq, H_lam, lin, add_smul, sum_add_distrib, mul_smul, smul_sum]
  let φ := lin H_k b H_φ
  let E (j i l : ℕ) := ∑ r ∈ range (H_sz j), H_y i (H_off j + r) * H_Gy l (H_off j + r)
  have w (j) (hj : j < H_J) : 2*(H_P j φ v - II (lin H_k b (sj j)) v) ≤ H_beta*H_P j v v + (H_P j φ φ + quad H_k (E j) b)/H_beta := by
    have hr := (hw j hj).2
    --> hr : ∀ r < H_sz j, H_wl (H_off j + r) = j ∧ H_ix (H_off j + r) < H_n ∧ H_wa j < 2 * H_ex (H_ix (H_off j + r))
    have e1 (i l) : Ev (fun x => exp (- -H_wa j*‖x-RR (H_wn j)‖^2) * (fn (sj j i) x * fn (sj j l) x)) (E j i l + 2*II (sj j i) (H_φ l)) := by
      have := Ev.bil (n := H_sz j) (w := fun x => exp (- -H_wa j*‖x-RR (H_wn j)‖^2)) (f := fun r => fn (H_χ (H_ix (H_off j + r)))) (A := fun r m => H_G (H_off j + r) m) (fun r h1 m h2 => by
        --> r : ℕ;  h1 : r < H_sz j;  m : ℕ;  h2 : m < H_sz j
        --> ⊢ Ev (fun x => … * (fn (H_χ (H_ix (H_off j + r))) x * fn (H_χ (H_ix (H_off j + m))) x)) (H_G (H_off j + r) m)
        simp only [H_G, (hr r h1).1, if_pos h2]
        --> ⊢ Ev … (H_tri (H_ix (H_off j + r)) (H_ix (H_off j + m)) (-H_wa j) (H_wn j))
        exact tri_ev (by linarith [(hr r h1).2.2, (hr m h2).2.2]) ..) (fun r => H_y i (H_off j + r)) (fun r => H_y l (H_off j + r))
      --> this : Ev (fun x => rexp (- -H_wa j * ‖x - RR (H_wn j)‖ ^ 2) * ((∑ i_1 ∈ range (H_sz j), H_y i (H_off j + i_1) * fn (H_χ (H_ix (H_off j + i_1))) x) * ∑ i ∈ range (H_sz j), H_y l (H_off j + i) * fn (H_χ (H_ix (H_off j + i))) x)) (∑ i_1 ∈ range (H_sz j), H_y i (H_off j + i_1) * ∑ j_1 ∈ range (H_sz j), H_y l (H_off j + j_1) * H_G (H_off j + i_1) j_1)
      simp only [sj, fn_lin, linL, E]
      --> ⊢ Ev (fun x => … * ((∑ i_1 ∈ range (H_sz j), H_y i (H_off j + i_1) * fn (H_χ (H_ix (H_off j + i_1))) x) * ∑ i ∈ range (H_sz j), H_y l (H_off j + i) * fn (H_χ (H_ix (H_off j + i))) x)) (∑ r ∈ range (H_sz j), H_y i (H_off j + r) * H_Gy l (H_off j + r) + 2 * ∑ i_1 ∈ range (H_sz j), H_y i (H_off j + i_1) * (II (H_χ (H_ix (H_off j + i_1)))) (H_φ l))
      refine ⟨this.1, this.2.trans ?_⟩
      --> ⊢ ∑ i_1 ∈ range (H_sz j), H_y i (H_off j + i_1) * ∑ j_1 ∈ range (H_sz j), H_y l (H_off j + j_1) * H_G (H_off j + i_1) j_1 = … + …
      rw [mul_sum, ← sum_add_distrib]
      --> ⊢ … = ∑ x ∈ range (H_sz j), (H_y i (H_off j + x) * H_Gy l (H_off j + x) + 2 * (H_y i (H_off j + x) * (II (H_χ (H_ix (H_off j + x)))) (H_φ l)))
      exact scg fun r h1 => by simp only [H_Gy_d, (hr r h1).1, H_SC_eq]; /-> r : ℕ;  h1 : r < H_sz j  ⊢ H_y i (H_off j + r) * ∑ j_1 ∈ range (H_sz j), H_y l (H_off j + j_1) * H_G (H_off j + r) j_1 = H_y i (H_off j + r) * (∑ j_1 ∈ range (H_sz j), H_y l (H_off j + j_1) * H_G (H_off j + r) j_1 - 2 * (II (H_χ (H_ix (H_off j + r)))) (H_φ l)) + 2 * (H_y i (H_off j + r) * (II (H_χ (H_ix (H_off j + r)))) (H_φ l)) -/ ring
    have e2 := Ev.bil (n := H_k) (f := fun i => fn (sj j i)) (fun i _ l _ => e1 i l) b b
    --> e2 : Ev (fun x => rexp (- -H_wa j * ‖x - RR (H_wn j)‖ ^ 2) * ((∑ i ∈ range H_k, b i * fn (sj j i) x) * ∑ i ∈ range H_k, b i * fn (sj j i) x)) (∑ i ∈ range H_k, b i * ∑ j_1 ∈ range H_k, b j_1 * (E j i j_1 + 2 * (II (sj j i)) (H_φ j_1)))
    simp only [← fn_lin] at e2
    --> e2 : Ev (fun x => … * (fn (lin H_k b (sj j)) x * fn (lin H_k b (sj j)) x)) …
    have := well (H_wap j) hb _ φ _ v e2
    --> this : 2 * (((Pot (fun x => rexp (-H_wa j * ‖x - RR (H_wn j)‖ ^ 2)) ⋯) φ) v - (II (lin H_k b (sj j))) v) ≤ H_beta * ((Pot (fun x => rexp (-H_wa j * ‖x - RR (H_wn j)‖ ^ 2)) ⋯) v) v + (((Pot (fun x => rexp (-H_wa j * ‖x - RR (H_wn j)‖ ^ 2)) ⋯) φ) φ - 2 * (II (lin H_k b (sj j))) φ + ∑ i ∈ range H_k, b i * ∑ j_1 ∈ range H_k, b j_1 * (E j i j_1 + 2 * (II (sj j i)) (H_φ j_1))) / H_beta
    rw [← quad_eq, quad_add, quad_mul, ← linQ] at this
    --> this : … ≤ … + (… + (quad H_k (E j) b + 2 * (II (lin H_k b (sj j))) (lin H_k b H_φ))) / H_beta
    unfold H_P; /-> ⊢ 2 * (((Pot (fun x => rexp (-H_wa j * ‖x - RR (H_wn j)‖ ^ 2)) ⋯) φ) v - (II (lin H_k b (sj j))) v) ≤ H_beta * ((Pot (fun x => rexp (-H_wa j * ‖x - RR (H_wn j)‖ ^ 2)) ⋯) v) v + (((Pot (fun x => rexp (-H_wa j * ‖x - RR (H_wn j)‖ ^ 2)) ⋯) φ) φ + quad H_k (E j) b) / H_beta -/ linear_combination this
  have w2 := sum_le_sum (s := range H_J) fun j hj => mul_le_mul_of_nonneg_left (w j (mem_range.1 hj)) (hw j (mem_range.1 hj)).1
  --> w2 : ∑ i ∈ range H_J, H_wc i * (2 * (((H_P i) φ) v - (II (lin H_k b (sj i))) v)) ≤ ∑ i ∈ range H_J, H_wc i * (H_beta * ((H_P i) v) v + (((H_P i) φ) φ + quad H_k (E i) b) / H_beta)
  have w3 : 2*(H_WW φ v - ∑ j ∈ range H_J, H_wc j * II (lin H_k b (sj j)) v) ≤ H_beta*H_WW v v + (H_WW φ φ + ∑ j ∈ range H_J, H_wc j * quad H_k (E j) b)/H_beta := by
    simp only [H_WW_eq, ← sum_sub_distrib, ← sum_add_distrib, mul_sum, sum_div]
    --> ⊢ ∑ i ∈ range H_J, 2 * (H_wc i * ((H_P i) φ) v - H_wc i * (II (lin H_k b (sj i))) v) ≤ ∑ x ∈ range H_J, (H_beta * (H_wc x * ((H_P x) v) v) + (H_wc x * ((H_P x) φ) φ + H_wc x * quad H_k (E x) b) / H_beta)
    convert w2 using 2 <;> first | rfl | ring
  have sv : II (lin H_k b s) v = ∑ j ∈ range H_J, H_wc j * II (lin H_k b (sj j)) v + H_e * II φ v + II (lin H_k b H_lam) v := by
    simp only [φ, linL, hs, map_add, map_smul, LinearMap.add_apply, LinearMap.smul_apply, smul_eq_mul, mul_add, sum_add_distrib, mul_sum]
    --> ⊢ ∑ x ∈ range H_k, ∑ i ∈ range H_J, b x * (H_wc i * (II (sj i x)) v) + ∑ x ∈ range H_k, b x * (H_e * (II (H_φ x)) v) + ∑ x ∈ range H_k, b x * (II (H_lam x)) v = ∑ x ∈ range H_J, ∑ i ∈ range H_k, H_wc x * (b i * (II (sj x i)) v) + ∑ i ∈ range H_k, H_e * (b i * (II (H_φ i)) v) + ∑ x ∈ range H_k, b x * (II (H_lam x)) v
    rw [sum_comm]; /-> ⊢ ∑ y ∈ range H_J, ∑ x ∈ range H_k, b x * (H_wc y * (II (sj y x)) v) + … + … = … -/ simp only [mul_left_comm]
  let H : BF := (0:ℝ) • H_B + (-(H_tau^2/H_eta)) • TT + (-H_beta⁻¹) • H_WW
  have hH (u v) : H u v = 0 * H_B u v - H_tau^2/H_eta * TT u v - H_WW u v / H_beta := by
    simp only [H, LinearMap.add_apply, LinearMap.smul_apply, smul_eq_mul]; /-> ⊢ 0 * (H_B u) v + -(H_tau ^ 2 / H_eta) * (TT u) v + -H_beta⁻¹ * (H_WW u) v = … -/ ring
  clear_value H
  have hK (i l) : H_K i l = H (H_φ i) (H_φ l) - H_eta⁻¹ * ((2*π)⁻¹ * Co (s i) (s l) - 2*H_tau * II (s i) (H_φ l)) - H_beta⁻¹ * ∑ j ∈ range H_J, H_wc j * E j i l := by
    have a (p q) : H_H p q = H (H_χ p) (H_χ q) := by simp only [H_H, H_zz, hH, H_B_eq, H_T_eq, H_W_eq, H_S_eq]; /-> ⊢ 0 * (H_tau * (TT (H_χ p)) (H_χ q) - (H_WW (H_χ p)) (H_χ q) - H_e * (II (H_χ p)) (H_χ q)) - (H_tau ^ 2 / H_eta * (TT (H_χ p)) (H_χ q) + (H_WW (H_χ p)) (H_χ q) / H_beta) = 0 * (H_tau * (TT (H_χ p)) (H_χ q) - (H_WW (H_χ p)) (H_χ q) - H_e * (II (H_χ p)) (H_χ q)) - H_tau ^ 2 / H_eta * (TT (H_χ p)) (H_χ q) - (H_WW (H_χ p)) (H_χ q) / H_beta -/ ring
    have c (p) : H_Ds l p = (2*π)⁻¹ * Co (H_χ p) (s l) - 2*H_tau * II (H_χ p) (H_φ l) := by simp only [H_Ds_d, s, linR, H_D_eq, H_SC_eq]; /-> ⊢ (∑ x ∈ range H_n, H_s l x * (Co (H_χ p)) (H_χ x)) / (2 * π) - 2 * H_tau * (II (H_χ p)) (H_φ l) = (2 * π)⁻¹ * ∑ x ∈ range H_n, H_s l x * (Co (H_χ p)) (H_χ x) - 2 * H_tau * (II (H_χ p)) (H_φ l) -/ ring
    simp only [H_K_d, div_eq_inv_mul]; congr 2
    --> ⊢ ∑ p ∈ range H_n1, H_C i p * H_HC l p = (H (H_φ i)) (H_φ l)
    · rw [H_φ, linL]; /-> ⊢ ∑ p ∈ range H_n1, H_C i p * H_HC l p = ∑ i_1 ∈ range H_n1, H_C i i_1 * (H (H_χ i_1)) (H_φ l) -/ simp only [H_φ, linR, H_HC_d, a]
    --> ⊢ H_eta⁻¹ * ∑ p ∈ range H_n, H_s i p * H_Ds l p = …
    · congr 1; simp only [c, s, linL, mul_sum, ← sum_sub_distrib]; /-> ⊢ ∑ x ∈ range H_n, H_s i x * ((2 * π)⁻¹ * (Co (H_χ x)) (lin H_n (H_s l) H_χ) - 2 * H_tau * (II (H_χ x)) (H_φ l)) = ∑ x ∈ range H_n, ((2 * π)⁻¹ * (H_s i x * (Co (H_χ x)) (lin H_n (H_s l) H_χ)) - 2 * H_tau * (H_s i x * (II (H_χ x)) (H_φ l))) -/ exact scg fun _ _ => by ring
  rw [quad_cg b fun i _ l _ => hK i l]
  --> ⊢ 2 * (II (lin H_k b H_lam)) v + quad H_k (fun i l => (H (H_φ i)) (H_φ l) - H_eta⁻¹ * ((2 * π)⁻¹ * (Co (s i)) (s l) - 2 * H_tau * (II (s i)) (H_φ l)) - H_beta⁻¹ * ∑ j ∈ range H_J, H_wc j * E j i l) b - H_eta * (TT v) v - H_beta * (H_WW v) v ≤ …
  simp only [quad_sub, quad_mul, quad_sum, ← linQ]
  --> ⊢ 2 * (II (lin H_k b H_lam)) v + ((H (lin H_k b H_φ)) (lin H_k b H_φ) - H_eta⁻¹ * ((2 * π)⁻¹ * (Co (lin H_k b s)) (lin H_k b s) - 2 * H_tau * (II (lin H_k b s)) (lin H_k b H_φ)) - H_beta⁻¹ * ∑ x ∈ range H_J, H_wc x * quad H_k (E x) b) - H_eta * (TT v) v - H_beta * (H_WW v) v ≤ …
  have m := hm (lin H_k b s) (H_eta • v + H_tau • φ)
  --> m : 2 * (II (lin H_k b s)) (H_eta • v + H_tau • φ) - (Co (lin H_k b s)) (lin H_k b s) / (2 * π) ≤ (TT (H_eta • v + H_tau • φ)) (H_eta • v + H_tau • φ)
  simp only [map_add, map_smul, LinearMap.add_apply, LinearMap.smul_apply, smul_eq_mul, TT_s v φ] at m
  --> m : 2 * (H_eta * (II (lin H_k b s)) v + H_tau * (II (lin H_k b s)) φ) - … ≤ H_eta * (H_eta * (TT v) v + H_tau * (TT φ) v) + H_tau * (H_eta * (TT φ) v + H_tau * (TT φ) φ)
  have m2 : 2*II (lin H_k b s) v + H_eta⁻¹*(2*H_tau*II (lin H_k b s) φ - Co (lin H_k b s) (lin H_k b s)/(2*π) - H_tau^2*TT φ φ) ≤ H_eta*TT v v + 2*H_tau*TT φ v := by
    refine le_of_mul_le_mul_left ?_ he
    --> ⊢ H_eta * (2 * (II (lin H_k b s)) v + …) ≤ H_eta * (H_eta * (TT v) v + 2 * H_tau * (TT φ) v)
    rw [mul_add, mul_inv_cancel_left₀ he.ne']; /-> ⊢ H_eta * (2 * (II (lin H_k b s)) v) + … ≤ … -/ linarith
  simp only [hH, H_B_eq, φ] at m2 w3 sv ⊢
  --> w3 : 2 * ((H_WW (lin H_k b H_φ)) v - …) ≤ H_beta * (H_WW v) v + ((H_WW (lin H_k b H_φ)) (lin H_k b H_φ) + …) / H_beta
  --> sv : (II (lin H_k b s)) v = … + H_e * (II (lin H_k b H_φ)) v + (II (lin H_k b H_lam)) v
  --> m2 : 2 * (II (lin H_k b s)) v + H_eta⁻¹ * (2 * H_tau * (II (lin H_k b s)) (lin H_k b H_φ) - … - H_tau ^ 2 * (TT (lin H_k b H_φ)) (lin H_k b H_φ)) ≤ H_eta * (TT v) v + 2 * H_tau * (TT (lin H_k b H_φ)) v
  --> ⊢ (long)
  linear_combination m2 + w3 - 2*sv
end AD
end
end

-- Module CrH
def CrH.Facts : Prop :=
  (((Numerics.«H_tau») = (1 : ℝ)) ∧ (((0 : ℝ) < (Numerics.«H_ka»)) ∧ (((Numerics.«H_k») = (14 : ℕ)) ∧ ((∀ «j» : ℕ, «j» < (Numerics.«H_J») → ((Numerics.«H_wn» «j») = (15 : ℕ))) ∧ (∀ «p» : ℕ, «p» < (Numerics.«H_n») → ((Numerics.«H_cn» «p») = (15 : ℕ))))))) ∧
  (Numerics.psd … (the rest restates the numerics in Lean)
section
noncomputable section
namespace AD
open QM Real Finset Numerics
def H_Y (x : Space) := ∑ j ∈ range H_J, H_wc j * exp (-H_wa j*‖x‖^2)
theorem H_evY (h : CrH.Facts) (u v : TS) : Ev (fun x => H_Y x * (fn u x * fn v x)) (H_WW u v) := by
  rw [H_WW_eq]; refine (Ev.sum H_wc fun j _ => ev_pot (wt_g (H_wap j) (RR (H_wn j))) u v).cg fun x => ?_
  --> x : Space
  --> ⊢ H_Y x * (fn u x * fn v x) = ∑ i ∈ range H_J, H_wc i * (rexp (-H_wa i * ‖x - RR (H_wn i)‖ ^ 2) * (fn u x * fn v x))
  rw [H_Y, sum_mul]; /-> ⊢ ∑ i ∈ range H_J, H_wc i * rexp (-H_wa i * ‖x‖ ^ 2) * (fn u x * fn v x) = … -/ exact scg fun j hj => by rw [h.1.2.2.2.1 j hj, RR15, sub_zero, mul_assoc]
theorem H_cr (g : GenH.Facts) (h : CrH.Facts) (v : TS) :
    0 ≤ (1+H_eta)*TT v v - (1-H_beta)*H_WW v v - H_e*II v v + 10/9*∑ i ∈ range H_k, II (H_lam i) v^2 := by
  have eY := H_evY h
  --> eY : ∀ (u v : ↥TS), Ev (fun x => H_Y x * (fn u x * fn v x)) ((H_WW u) v)
  obtain ⟨⟨t1, hκ, hk, -⟩, p1, p2, r1, -⟩ := h
  --> t1 : H_tau = 1;  hκ : 0 < H_ka;  hk : H_k = 14
  --> p1 : psd H_k fun i l => -∑ p ∈ range H_n1, H_C i p * H_BC l p - if i = l then 1 else 0
  --> p2 : psd H_k fun i l => H_K i l + if i = l then 0.1 else 0
  --> r1 : ∀ i < 1400, H_e + H_ka ^ 2 / 2 ≤ H_R1 (mesh i) (mesh (i + 1)) 0 + ∑ k ∈ range 5, min 0 (H_R1 (mesh i) (mesh (i + 1)) (k + 1))
  have wY : Weight H_Y := by have := wt_sum H_J H_wc H_wa H_wap fun _ => 0; simp only [sub_zero] at this; /-> this : Weight fun x => ∑ x_1 ∈ range H_J, H_wc x_1 * rexp (-H_wa x_1 * ‖x‖ ^ 2) -/ exact this
  have hV : Weight fun x => -H_Y x := by fun_prop
  have few : FewBelow Trial (form₁ fun x => -H_Y x) H_e H_k := few_hyd (n := 3) hV hκ (by rw [hk]; decide +kernel) fun x hx => by
    --> x : Space;  hx : x ≠ 0  ⊢ H_e + H_ka ^ 2 / 2 ≤ H_ka * (↑3 + 1) / ‖x‖ + -H_Y x
    have := mesh_le ((minorant_poles 0 (H_ka*((3:ℝ)+1)) (.inr ⟨rfl, by positivity⟩)).add (.sum (J := H_J) fun j _ => minorant_gaussian (-H_wc j) (H_wap j).le)) r1 (norm_pos_iff.2 hx)
    --> this : H_e + H_ka ^ 2 / 2 ≤ 0 / ‖x‖ ^ 2 + H_ka * (3 + 1) / ‖x‖ + ∑ j ∈ range H_J, -H_wc j * rexp (-H_wa j * ‖x‖ ^ 2)
    simpa [H_Y] using this
  have e (u v : TS) : form₁ (fun x => -H_Y x) (fn u) (fn v) - H_e * ∫ x, fn u x * fn v x = H_B u v := by
    rw [form_eq hV, Pot_eq, H_B_eq, t1, II_eq, ← (eY u v).2]; simp only [neg_mul, integral_neg]; /-> ⊢ ((TT u) v + -∫ (a : Space), H_Y a * (fn u a * fn v a)) - … = (1 * (TT u) v - ∫ (x : Space), H_Y x * (fn u x * fn v x)) - H_e * ∫ (x : Space), fn u x * fn v x -/ ring
  have f := ((isL2Form_form₁ hV).shift H_e).finite_rank_le (n := H_k) (u := fun i => fn (H_φ i)) (d := fun _ => 1) (by simpa only [FewBelow, sq] using few) (fun i _ => tr _) (by simp)
    (psd_congr p1 fun i _ l _ => by
      --> i : ℕ;  x✝¹ : i < H_k;  l : ℕ;  x✝ : l < H_k
      --> ⊢ (-∑ p ∈ range H_n1, H_C i p * H_BC l p - if i = l then 1 else 0) = -(form₁ (fun x => -H_Y x) (fn (H_φ i)) (fn (H_φ l)) - H_e * ∫ (x : Space), fn (H_φ i) x * fn (H_φ l) x) - if i = l then 1 else 0
      rw [e, H_φ, linL]; simp only [H_φ, linR, H_BC]; simp only [H_B_eq, t1, one_mul, H_T_eq, H_W_eq, H_S_eq]) (fn v) (tr v)
  --> f : 0 ≤ (form₁ (fun x => -H_Y x) (fn v) (fn v) - H_e * ∫ (x : Space), fn v x * fn v x) + ∑ i ∈ range H_k, (form₁ (fun x => -H_Y x) (fn (H_φ i)) (fn v) - H_e * ∫ (x : Space), fn (H_φ i) x * fn v x) ^ 2 / 1
  simp only [e, div_one] at f
  --> f : 0 ≤ (H_B v) v + ∑ x ∈ range H_k, (H_B (H_φ x)) v ^ 2
  have a := H_gen g (fun i => -H_B (H_φ i) v) v
  --> a : (2 * (II (lin H_k (fun i => -(H_B (H_φ i)) v) H_lam)) v + quad H_k H_K fun i => -(H_B (H_φ i)) v) - H_eta * (TT v) v - H_beta * (H_WW v) v ≤ 0 * (H_B (lin H_k (fun i => -(H_B (H_φ i)) v) H_φ)) (lin H_k (fun i => -(H_B (H_φ i)) v) H_φ) + 2 * (H_B (lin H_k (fun i => -(H_B (H_φ i)) v) H_φ)) v
  have b : 0 ≤ quad _ _ _ := p2 fun i => -H_B (H_φ i) v
  --> b : 0 ≤ quad H_k (fun i l => H_K i l + if i = l then 0.1 else 0) fun i => -(H_B (H_φ i)) v
  rw [quad_add, quad_diagonal] at b
  --> b : 0 ≤ (quad H_k H_K fun i => -(H_B (H_φ i)) v) + ∑ i ∈ range H_k, 0.1 * (-(H_B (H_φ i)) v) ^ 2
  rw [zero_mul, linL, linL] at a
  --> a : (2 * ∑ i ∈ range H_k, -(H_B (H_φ i)) v * (II (H_lam i)) v + …) - H_eta * (TT v) v - H_beta * (H_WW v) v ≤ 0 + 2 * ∑ i ∈ range H_k, -(H_B (H_φ i)) v * (H_B (H_φ i)) v
  have c : 0 ≤ ∑ i ∈ range H_k, (10/9*II (H_lam i) v^2 + 2*(-H_B (H_φ i) v*II (H_lam i) v) - 0.1*(-H_B (H_φ i) v)^2 - 2*(-H_B (H_φ i) v*H_B (H_φ i) v) - H_B (H_φ i) v^2) :=
    sum_nonneg fun i _ => by nlinarith [sq_nonneg (10*II (H_lam i) v - 9*H_B (H_φ i) v)]
  simp only [sum_add_distrib, sum_sub_distrib, ← mul_sum] at b c
  --> b : 0 ≤ (quad H_k H_K fun i => -(H_B (H_φ i)) v) + 0.1 * ∑ i ∈ range H_k, (-(H_B (H_φ i)) v) ^ 2
  --> c : 0 ≤ 10 / 9 * ∑ i ∈ range H_k, (II (H_lam i)) v ^ 2 + 2 * ∑ i ∈ range H_k, -(H_B (H_φ i)) v * (II (H_lam i)) v - 0.1 * ∑ i ∈ range H_k, (-(H_B (H_φ i)) v) ^ 2 - 2 * ∑ i ∈ range H_k, -(H_B (H_φ i)) v * (H_B (H_φ i)) v - ∑ x ∈ range H_k, (H_B (H_φ x)) v ^ 2
  rw [H_B_eq v v, t1] at f
  --> f : 0 ≤ 1 * (TT v) v - (H_WW v) v - H_e * (II v) v + ∑ x ∈ range H_k, (H_B (H_φ x)) v ^ 2
  linarith
theorem H_atom (g : GenH.Facts) (h : CrH.Facts) (s : Sh.Facts) (a) (ha : a < 15) (t : aty a = 2) : Atom a := by
  intro u hu
  --> u : ↥TS;  hu : Test (fn u)
  --> ⊢ ∃ g z, Ev g z ∧ 0 ≤ z + 10 / 9 * om a * ∑ r ∈ range (fk a), (II (ell (fo a + r))) u ^ 2 ∧ ∀ (x : Space), x ≠ RR a → g x ≤ kw a * rexp (-(2 * af a) * ‖x - RR a‖ ^ 2) / 2 * gradSq (fn u) x + (dl a - (1 + M_beta) * Wa a ‖x - RR a‖) * fn u x ^ 2
  obtain ⟨hk, hw, hi, hL, r2⟩ := (h.2.2.2.2.1 a ha).resolve_left (not_not.2 t)
  --> hk : fk a = H_k;  hw : om a * (1 + H_eta) ≤ kw a
  --> hi : ∀ p < H_n, fi a p < M_n ∧ (∑ i ∈ range H_k, |H_Lm i p| = 0 ∨ M_ex (fi a p) = H_ex p + af a ∧ M_cn (fi a p) = a ∧ M_pw (fi a p) = H_pw p)
  --> hL : ∀ i < H_k, ∀ q < M_n, M_L (fo a + i) q = ∑ p ∈ range H_n, if fi a p = q then H_Lm i p else 0
  --> r2 : ∀ i < 1400, -dl a ≤ H_R2 a (mesh i) (mesh (i + 1)) 0 + ∑ k ∈ range 5, min 0 (H_R2 a (mesh i) (mesh (i + 1)) (k + 1))
  obtain ⟨o0, a0, -⟩ := s.1 a ha
  --> o0 : 0 ≤ om a;  a0 : 0 < af a
  have tu := test_sh hu (-RR a)
  --> tu : Test fun y => fn u (y - -RR a)
  obtain ⟨v, hv⟩ : ∃ v : TS, fn v = fun y => gto (af a) 0 0 y * fn u (y - -RR a) := ⟨⟨_, (tu.smooth_mul contDiff_gto).trial⟩, rfl⟩
  have e1 := ev_loc (af a) tu
  --> e1 : Ev (fun x => rexp (-(2 * af a) * ‖x‖ ^ 2) * (gradSq (fun y => fn u (y - -RR a)) x - (4 * af a ^ 2 * ‖x‖ ^ 2 - 6 * af a) * fn u (x - -RR a) ^ 2)) (∫ (x : Space), gradSq (fun y => gto (af a) 0 0 y * fn u (y - -RR a)) x)
  rw [← hv, (ev_TT v).2] at e1
  --> e1 : Ev … (2 * (TT v) v)
  have e := (((e1.mul ((1+H_eta)/2)).add ((H_evY h v v).mul (-(1-H_beta)))).add ((ev_II v).mul (-H_e))).mul (om a)
  --> e : Ev (fun x => om a * ((1 + H_eta) / 2 * (rexp (-(2 * af a) * ‖x‖ ^ 2) * (gradSq (fun y => fn u (y - -RR a)) x - (4 * af a ^ 2 * ‖x‖ ^ 2 - 6 * af a) * fn u (x - -RR a) ^ 2)) + -(1 - H_beta) * (H_Y x * (fn v x * fn v x)) + -H_e * fn v x ^ 2)) (om a * ((1 + H_eta) / 2 * (2 * (TT v) v) + -(1 - H_beta) * (H_WW v) v + -H_e * (II v) v))
  refine ⟨_, _, ⟨e.1.comp_sub_right (RR a), (integral_sub_right_eq_self _ (RR a)).trans e.2⟩, ?_, fun x hx => ?_⟩
  --> ⊢ 0 ≤ om a * ((1 + H_eta) / 2 * (2 * (TT v) v) + -(1 - H_beta) * (H_WW v) v + -H_e * (II v) v) + …
  · have : ∑ r ∈ range (fk a), II (ell (fo a+r)) u^2 = ∑ r ∈ range H_k, II (H_lam r) v^2 := by
      rw [hk]; refine scg fun i hi' => ?_
      --> i : ℕ;  hi' : i < H_k  ⊢ (II (ell (fo a + i))) u ^ 2 = (II (H_lam i)) v ^ 2
      rw [ell_eq (fun p hp => (hi p hp).1) (hL i hi'), H_lam, linL, linL]; congr 1
      --> ⊢ ∑ i_1 ∈ range H_n, H_Lm i i_1 * (II (M_χ (fi a i_1))) u = ∑ i_1 ∈ range H_n, H_Lm i i_1 * (II (H_χ i_1)) v
      refine scg fun p hp => ?_
      --> p : ℕ;  hp : p < H_n  ⊢ H_Lm i p * (II (M_χ (fi a p))) u = H_Lm i p * (II (H_χ p)) v
      obtain ⟨-, h0 | ⟨h1, h2, h3⟩⟩ := hi p hp
      --> h0 : ∑ i ∈ range H_k, |H_Lm i p| = 0
      · rw [abs_eq_zero.1 ((sum_eq_zero_iff_of_nonneg fun _ _ => abs_nonneg _).1 h0 i (mem_range.2 hi')), zero_mul, zero_mul]
      --> h1 : M_ex (fi a p) = H_ex p + af a;  h2 : M_cn (fi a p) = a;  h3 : M_pw (fi a p) = H_pw p
      rw [II_eq, II_eq, ← integral_add_right_eq_self _ (RR a)]; congr 2; ext x
      --> x : Space  ⊢ fn (M_χ (fi a p)) (x + RR a) * fn u (x + RR a) = fn (H_χ p) x * fn v x
      simp only [M_χ, H_χ, fn_GG]
      --> ⊢ gto (M_ex (fi a p)) (RR (M_cn (fi a p))) (dg (M_pw (fi a p))) (x + RR a) * fn u (x + RR a) = gto (H_ex p) (RR (H_cn p)) (dg (H_pw p)) x * fn v x
      simp [hv, h1, h2, h3, h.1.2.2.2.2 p hp, RR15, gto, add_mul, exp_add]; /-> ⊢ (∏ x_1, x.ofLp x_1 ^ dg (H_pw p) x_1) * (rexp (-(af a * ‖x‖ ^ 2)) * rexp (-(H_ex p * ‖x‖ ^ 2))) * fn u (x + RR a) = (∏ x_1, x.ofLp x_1 ^ dg (H_pw p) x_1) * rexp (-(H_ex p * ‖x‖ ^ 2)) * (rexp (-(af a * ‖x‖ ^ 2)) * fn u (x + RR a)) -/ ring
    rw [this]; /-> ⊢ 0 ≤ … + 10 / 9 * om a * ∑ r ∈ range H_k, (II (H_lam r)) v ^ 2 -/ linear_combination om a * H_cr g h v
  --> x : Space;  hx : x ≠ RR a
  --> ⊢ om a * ((1 + H_eta) / 2 * (rexp (-(2 * af a) * ‖x - RR a‖ ^ 2) * (gradSq (fun y => fn u (y - -RR a)) (x - RR a) - (4 * af a ^ 2 * ‖x - RR a‖ ^ 2 - 6 * af a) * fn u (x - RR a - -RR a) ^ 2)) + -(1 - H_beta) * (H_Y (x - RR a) * (fn v (x - RR a) * fn v (x - RR a))) + -H_e * fn v (x - RR a) ^ 2) ≤ …
  · have a2 : 0 < 2*af a := by positivity
    have r := mesh_le ((((minorant_shell (om a*(1+H_eta)*2*af a^2) a2).add (minorant_gaussian (om a*(H_e-(1+H_eta)*3*af a)) a2.le)).add
      (.sum (J := H_J) fun j _ => minorant_gaussian (om a*(1-H_beta)*H_wc j) (add_pos (H_wap j) a2).le)).add (.sum (J := M_J) fun j _ => minorant_gaussian (-(1+M_beta)*awc a j) (M_wap j).le)) r2 (norm_sub_pos_iff.2 hx)
    --> r : -dl a ≤ om a * (1 + H_eta) * 2 * af a ^ 2 * ‖x - RR a‖ ^ 2 * rexp (-(2 * af a) * ‖x - RR a‖ ^ 2) + om a * (H_e - (1 + H_eta) * 3 * af a) * rexp (-(2 * af a) * ‖x - RR a‖ ^ 2) + ∑ j ∈ range H_J, om a * (1 - H_beta) * H_wc j * rexp (-(H_wa j + 2 * af a) * ‖x - RR a‖ ^ 2) + ∑ j ∈ range M_J, -(1 + M_beta) * awc a j * rexp (-M_wa j * ‖x - RR a‖ ^ 2)
    have s1 : ∑ j ∈ range H_J, om a*(1-H_beta)*H_wc j * exp (-(H_wa j+2*af a)*‖x-RR a‖^2) = om a*(1-H_beta)*exp (-(2*af a)*‖x-RR a‖^2)*H_Y (x-RR a) := by
      rw [H_Y, mul_sum]; /-> ⊢ … = ∑ i ∈ range H_J, … * (H_wc i * rexp (-H_wa i * ‖x - RR a‖ ^ 2)) -/ exact scg fun j _ => by rw [neg_add, add_mul, exp_add]; /-> j : ℕ;  x✝ : j < H_J  ⊢ om a * (1 - H_beta) * H_wc j * (rexp (-H_wa j * ‖x - RR a‖ ^ 2) * rexp (-(2 * af a) * ‖x - RR a‖ ^ 2)) = … * (H_wc j * rexp (-H_wa j * ‖x - RR a‖ ^ 2)) -/ ring
    have s2 : ∑ j ∈ range M_J, -(1+M_beta)*awc a j * exp (-M_wa j*‖x-RR a‖^2) = -(1+M_beta)*Wa a ‖x-RR a‖ := by simp only [Wa, mul_sum, mul_assoc]
    have s3 : fn v (x-RR a)^2 = exp (-(2*af a)*‖x-RR a‖^2) * fn u x^2 := by
      rw [hv]; simp only [mul_pow]; congr 1
      --> ⊢ gto (af a) 0 0 (x - RR a) ^ 2 = rexp (-(2 * af a) * ‖x - RR a‖ ^ 2)
      · simp [gto, ← exp_nat_mul]; ring
      --> ⊢ fn u (x - RR a - -RR a) ^ 2 = fn u x ^ 2
      · simp
    have s4 : gradSq (fun y => fn u (y - -RR a)) (x-RR a) = gradSq (fn u) x := by simp only [gradSq, pd_translate]; simp
    rw [s1, s2] at r
    --> r : -dl a ≤ … + om a * (1 - H_beta) * rexp (-(2 * af a) * ‖x - RR a‖ ^ 2) * H_Y (x - RR a) + -(1 + M_beta) * Wa a ‖x - RR a‖
    rw [← sq, s3, s4, show x - RR a - -RR a = x by simp]
    --> ⊢ om a * ((1 + H_eta) / 2 * (rexp (-(2 * af a) * ‖x - RR a‖ ^ 2) * (gradSq (fn u) x - … * fn u x ^ 2)) + -(1 - H_beta) * (H_Y (x - RR a) * (rexp (-(2 * af a) * ‖x - RR a‖ ^ 2) * fn u x ^ 2)) + -H_e * (rexp (-(2 * af a) * ‖x - RR a‖ ^ 2) * fn u x ^ 2)) ≤ …
    have := gs_nn (fn u) x
    --> this : 0 ≤ gradSq (fn u) x
    linear_combination fn u x^2 * r + exp (-(2*af a)*‖x-RR a‖^2)/2 * gradSq (fn u) x * hw
end AD
end
end

-- Module Dqg
section
noncomputable section
namespace AD
open QM Real Finset Numerics
abbrev T4 := ℕ → ℕ → ℕ → ℕ → ℝ
def S4 (n : ℕ) (f : T4) : ℝ := ∑ i ∈ range n, ∑ j ∈ range n, ∑ k ∈ range n, ∑ l ∈ range n, f i j k l
theorem s12 (n f) : S4 n f = S4 n fun i j k l => f j i k l := sum_comm
theorem s23 (n f) : S4 n f = S4 n fun i j k l => f i k j l := scg fun _ _ => sum_comm
theorem s34 (n f) : S4 n f = S4 n fun i j k l => f i j l k := scg fun _ _ => scg fun _ _ => sum_comm
theorem S4_cg {n} {f g : T4} (h : ∀ i < n, ∀ j < n, ∀ k < n, ∀ l < n, f i j k l = g i j k l) : S4 n f = S4 n g :=
  scg fun i a => scg fun j b => scg fun k c => scg fun l d => h i a j b k c l d
theorem S4_add (n) (f g : T4) : S4 n (fun i j k l => f i j k l + g i j k l) = S4 n f + S4 n g := by simp only [S4, sum_add_distrib]
theorem S4_flat (n) (f : T4) : ∑ p ∈ range (n*n), ∑ q ∈ range (n*n), f (p/n) (p%n) (q/n) (q%n) = S4 n f := by
  rw [sum_range_div_mod n n fun i j => ∑ q ∈ range (n*n), f i j (q/n) (q%n)]
  --> ⊢ ∑ i ∈ range n, ∑ j ∈ range n, ∑ q ∈ range (n * n), f i j (q / n) (q % n) = S4 n f
  exact scg fun i _ => scg fun j _ => sum_range_div_mod n n (f i j)
def P4 (n : ℕ) (Z : T4) := psd (n*n) fun p q => Z (p/n) (p%n) (q/n) (q%n)
theorem P4.gram {n Z} (h : P4 n Z) (v : ℕ → ℕ → Fock) : 0 ≤ S4 n fun i j k l => Z i j k l * inner ℝ (v i j) (v k l) := by
  rw [← S4_flat]; /-> ⊢ 0 ≤ ∑ p ∈ range (n * n), ∑ q ∈ range (n * n), Z (p / n) (p % n) (q / n) (q % n) * inner ℝ (v (p / n) (p % n)) (v (q / n) (q % n)) -/ exact Fock.sum_inner_nonneg h fun p => v (p/n) (p%n)
theorem S4_nn {n} {f g : T4} (a : 0 ≤ S4 n f) (b : 0 ≤ S4 n g) : 0 ≤ S4 n fun i j k l => f i j k l + g i j k l := by rw [S4_add]; /-> ⊢ 0 ≤ S4 n f + S4 n g -/ linarith
theorem dqg {n c} (m : SpinOrbitals (· % 2) c) {Q X Y : T4} (g : ℕ → ℕ → ℝ) (hQ : P4 n Q) (hX : P4 n X) (hY : P4 n Y) :
    0 ≤ (S4 n fun i j k l => (Q i j k l + X k i j l - Y k i j l - (Y l i j k + Y k j i l)) * ∑ s ∈ range 2, ∑ t ∈ range 2, m.Γ (2*i+s) (2*j+t) (2*k+s) (2*l+t))
      + (S4 n fun i j k l => (kd k l * (X k i l j + 3*Y k i l j - 2*Q k i l j - 2*Q i k j l + Q k i j l + Q i k l j) - g k l * (X i j k l + X k l i j)) * ∑ s ∈ range 2, m.γ (2*i+s) (2*j+s))
      + S4 n fun i j k l => Q i j k l * (4*kd i k*kd j l - 2*kd i l*kd j k) + X i j k l * g i j * g k l := by
  obtain ⟨G, hG⟩ : ∃ G : T4, ∀ i j k l, ∑ s ∈ range 2, ∑ t ∈ range 2, m.Γ (2*i+s) (2*j+t) (2*k+s) (2*l+t) = G i j k l := ⟨_, fun _ _ _ _ => rfl⟩
  obtain ⟨y, hy⟩ : ∃ y : ℕ → ℕ → ℝ, ∀ i j, ∑ s ∈ range 2, m.γ (2*i+s) (2*j+s) = y i j := ⟨_, fun _ _ => rfl⟩
  simp only [hG, hy]
  --> ⊢ 0 ≤ ((S4 n fun i j k l => … * G i j k l) + S4 n fun i j k l => … * y i j) + …
  have d (i j s t : ℕ) (hs : s < 2) (ht : t < 2) : SpinOrbitals.δ (2*i+s) (2*j+t) = if s = t then kd i j else 0 := by
    have : 2*i+s = 2*j+t ↔ s = t ∧ i = j := by omega
    simp only [SpinOrbitals.δ, kd, this, ite_and]
  let E (i j s t : ℕ) := m.c (2*i+s) (m.a (2*j+t) m.Ψ)
  have q (s t : ℕ) := hQ.gram fun i j => m.c (2*i+s) (m.c (2*j+t) m.Ψ)
  --> q : ∀ (s t : ℕ), 0 ≤ S4 n fun i j k l => Q i j k l * inner ℝ ((m.c (2 * i + s)) ((m.c (2 * j + t)) m.Ψ)) ((m.c (2 * k + s)) ((m.c (2 * l + t)) m.Ψ))
  have f (s t : ℕ) := hY.gram fun i j => E i j s t
  --> f : ∀ (s t : ℕ), 0 ≤ S4 n fun i j k l => Y i j k l * inner ℝ (E i j s t) (E k l s t)
  have f2 := S4_nn (f 0 1) (f 1 0)
  --> f2 : 0 ≤ S4 n fun i j k l => Y i j k l * inner ℝ (E i j 0 1) (E k l 0 1) + Y i j k l * inner ℝ (E i j 1 0) (E k l 1 0)
  have all := S4_nn (S4_nn (S4_nn (q 0 0) (q 0 1)) (S4_nn (q 1 0) (q 1 1))) (S4_nn (hX.gram fun i j => E i j 0 0 + E i j 1 1 - g i j • m.Ψ) (S4_nn (hY.gram fun i j => E i j 0 0 - E i j 1 1) (S4_nn f2 f2)))
  have a1 (p q) : inner ℝ (m.c p (m.a q m.Ψ)) m.Ψ = m.γ p q := by rw [m.adjoint, m.γ_comm]; /-> ⊢ inner ℝ ((m.a q) m.Ψ) ((m.a p) m.Ψ) = m.γ q p -/ rfl
  have a2 (p q) : inner ℝ m.Ψ (m.c p (m.a q m.Ψ)) = m.γ p q := by rw [real_inner_comm, a1]
  have sw (p q r s) : m.Γ p q r s = m.Γ q p s r := by rw [m.Γ_swap_left, m.Γ_swap_right, neg_neg]
  have gs (i j k l) : G j i l k = G i j k l := by
    rw [← hG, ← hG, sum_comm]; /-> ⊢ ∑ y ∈ range 2, ∑ x ∈ range 2, m.Γ (2 * j + x) (2 * i + y) (2 * l + x) (2 * k + y) = ∑ s ∈ range 2, ∑ t ∈ range 2, m.Γ (2 * i + s) (2 * j + t) (2 * k + s) (2 * l + t) -/ exact scg fun _ _ => scg fun _ _ => sw ..
  have ex : (S4 n fun i j k l => (Q i j k l + X k i j l - Y k i j l - (Y l i j k + Y k j i l)) * G i j k l) = S4 n fun i j k l => (Q i j k l + X k i j l - Y k i j l - 2*Y l i j k) * G i j k l := by
    refine add_right_cancel (b := S4 n fun i j k l => Y l i j k * G i j k l) ?_
    --> ⊢ (… + S4 n fun i j k l => Y l i j k * G i j k l) = (S4 n …) + S4 n fun i j k l => Y l i j k * G i j k l
    conv_lhs => rw [(s12 n fun i j k l => Y l i j k * G i j k l).trans (s34 ..)]
    --> ⊢ (… + S4 n fun i j k l => Y k j i l * G j i l k) = …
    simp only [← S4_add]; /-> ⊢ (S4 n fun i j k l => … + Y k j i l * G j i l k) = S4 n fun i j k l => … + Y l i j k * G i j k l -/ exact S4_cg fun i _ j _ k _ l _ => by rw [gs i j k l]; /-> i : ℕ;  x✝³ : i < n;  j : ℕ;  x✝² : j < n;  k : ℕ;  x✝¹ : k < n;  l : ℕ;  x✝ : l < n  ⊢ … + Y k j i l * G i j k l = … -/ ring
  rw [ex]
  --> ⊢ 0 ≤ ((S4 n fun i j k l => (Q i j k l + X k i j l - Y k i j l - 2 * Y l i j k) * G i j k l) + …) + …
  have : 0 ≤ S4 n fun i j k l => (Q i j k l * G i j k l - Q i j k l * 0) + (X i j k l - Y i j k l) * G j k i l + -2*Y i j k l * G j k l i
      + kd i k * (X i j k l + 3*Y i j k l - 2*Q i j k l) * y j l + -2*kd j l * Q i j k l * y i k + kd i l * Q i j k l * y j k + kd j k * Q i j k l * y i l
      + -g k l * X i j k l * y i j + -g i j * X i j k l * y k l + (Q i j k l * (4*kd i k*kd j l - 2*kd i l*kd j k) + X i j k l * g i j * g k l) := by
    refine all.trans_eq (S4_cg fun i _ j _ k _ l _ => ?_)
    --> i : ℕ;  x✝³ : i < n;  j : ℕ;  x✝² : j < n;  k : ℕ;  x✝¹ : k < n;  l : ℕ;  x✝ : l < n  ⊢ (long)
    have r1 (s t u v) := m.Γ_comm (2*k+s) (2*l+t) (2*i+u) (2*j+v)
    --> r1 : ∀ (s t u v : ℕ), m.Γ (2 * k + s) (2 * l + t) (2 * i + u) (2 * j + v) = m.Γ (2 * i + u) (2 * j + v) (2 * k + s) (2 * l + t)
    --> ⊢ (long)
    have r2 (s t u v) := m.Γ_swap_right (2*j+s) (2*k+t) (2*i+u) (2*l+v)
    --> r2 : ∀ (s t u v : ℕ), m.Γ (2 * j + s) (2 * k + t) (2 * i + u) (2 * l + v) = -m.Γ (2 * j + s) (2 * k + t) (2 * l + v) (2 * i + u)
    --> ⊢ (long)
    simp only [E, inner_add_left, inner_add_right, inner_sub_left, inner_sub_right, real_inner_smul_left, real_inner_smul_right, m.Q, m.G, a1, a2, m.normal, ← hG, ← hy, sum_range_succ, sum_range_zero, r1, r2]
    simp (disch := decide) only [d]
    simp [m.γ_comm]; ring
  refine this.trans_eq ?_
  rw [S4_add]; congr 1
  --> ⊢ (S4 n fun i j k l => Q i j k l * G i j k l - Q i j k l * 0 + (X i j k l - Y i j k l) * G j k i l + -2 * Y i j k l * G j k l i + kd i k * (X i j k l + 3 * Y i j k l - 2 * Q i j k l) * y j l + -2 * kd j l * Q i j k l * y i k + kd i l * Q i j k l * y j k + kd j k * Q i j k l * y i l + -g k l * X i j k l * y i j + -g i j * X i j k l * y k l) = … + …
  simp only [S4_add]
  rw [show (S4 n fun i j k l => (X i j k l - Y i j k l) * G j k i l) = _ from (s12 ..).trans (s23 ..),
    show (S4 n fun i j k l => -2*Y i j k l * G j k l i) = _ from ((s12 ..).trans (s23 ..)).trans (s34 ..),
    show (S4 n fun i j k l => kd i k * (X i j k l + 3*Y i j k l - 2*Q i j k l) * y j l) = _ from ((s12 ..).trans (s34 ..)).trans (s23 ..),
    show (S4 n fun i j k l => -2*kd j l * Q i j k l * y i k) = _ from s23 ..,
    show (S4 n fun i j k l => kd i l * Q i j k l * y j k) = _ from (s12 ..).trans (s23 ..),
    show (S4 n fun i j k l => kd j k * Q i j k l * y i l) = _ from (s34 ..).trans (s23 ..),
    show (S4 n fun i j k l => -g i j * X i j k l * y k l) = _ from (((s23 ..).trans (s12 ..)).trans (s34 ..)).trans (s23 ..)]
  simp only [← S4_add]
  --> ⊢ (S4 n fun i j k l => … + (X k i j l - Y k i j l) * G i j k l + -2 * Y l i j k * G i j k l + kd k l * (X k i l j + 3 * Y k i l j - 2 * Q k i l j) * y i j + -2 * kd k l * Q i k j l * y i j + kd k l * Q k i j l * y i j + kd k l * Q i k l j * y i j + -g k l * X i j k l * y i j + -g k l * X k l i j * y i j) = S4 n fun i j k l => … + …
  exact S4_cg fun _ _ _ _ _ _ _ _ => by ring
theorem sum_two (n) (f : ℕ → ℝ) : ∑ p ∈ range (2*n), f p = ∑ i ∈ range n, f (2*i) + ∑ i ∈ range n, f (2*i+1) := …  -- left out, as it's much like another proof
def gam (ψ : Config 70 → ℝ) (f g : TS) := ∑ s ∈ range 2, spinRdm₁ 35 ψ s (fn f) (fn g)
theorem dqg2 {n} {ψ : Config 70 → ℝ} (hP : Pauli 35 ψ) (hψ : Test ψ) (h1 : ∫ x, ψ x^2 = 1) (f : ℕ → TS) (hS : psd n fun i j => kd i j - II (f i) (f j))
    {Q X Y : T4} (g : ℕ → ℕ → ℝ) (hQ : P4 n Q) (hX : P4 n X) (hY : P4 n Y) {w : Config 2 → ℝ} (hw : Weight w) (sy : ∀ x y, w ![x,y] = w ![y,x])
    (h : ∀ u, Test u → quad (n*n) (fun p q => (fun i j k l => 2*(Q i j k l + X k i j l - Y k i j l - (Y l i j k + Y k j i l))) (p/n) (p%n) (q/n) (q%n)) (fun p => ∫ y, fn (f (p/n)) (y 0) * fn (f (p%n)) (y 1) * u y) ≤ ∫ y, w y * u y^2) :
    (∑ i ∈ range n, ∑ j ∈ range n, (-∑ k ∈ range n, ∑ l ∈ range n, (kd k l * (X k i l j + 3*Y k i l j - 2*Q k i l j - 2*Q i k j l + Q k i j l + Q i k l j) - g k l * (X i j k l + X k l i j))) * gam ψ (f i) (f j))
      - (S4 n fun i j k l => Q i j k l * (4*kd i k*kd j l - 2*kd i l*kd j k) + X i j k l * g i j * g k l) ≤ ∑ i, ∑ j ∈ Iio i, ∫ x, w ![x i, x j] * ψ x^2 := by
  obtain ⟨m, m1, m2⟩ := exists_spinOrbitals (n := 2*n) (f := fun p => fn (f (p/2))) (· % 2) (by norm_num) hP hψ.trial.rapid h1 (fun _ _ => ra _) (fun x => by
    --> x : ℕ → ℝ
    have := add_nonneg (hS fun i => x (2*i)) (hS fun i => x (2*i+1))
    --> this : 0 ≤ ∑ i ∈ range n, ∑ j ∈ range n, x (2 * i) * (fun i j => kd i j - (II (f i)) (f j)) i j * x (2 * j) + ∑ i ∈ range n, ∑ j ∈ range n, x (2 * i + 1) * (fun i j => kd i j - (II (f i)) (f j)) i j * x (2 * j + 1)
    have a (i j : ℕ) : 2*i ≠ 2*j+1 := by omega
    have b (i : ℕ) : (2*i+1)/2 = i := by omega
    simpa [sum_two, SpinOrbitals.δ, kd, II_eq, a, (a _ _).symm, b] using this)
  --> m : SpinOrbitals (fun x => x % 2) (spinCount 70 35)
  --> m1 : ∀ p < 2 * n, ∀ q < 2 * n, p % 2 = q % 2 → m.γ p q = spinRdm₁ 35 ψ (p % 2) (fn (f (p / 2))) (fn (f (q / 2)))
  --> m2 : ∀ p < 2 * n, ∀ q < 2 * n, ∀ r < 2 * n, ∀ s < 2 * n, p % 2 = r % 2 → q % 2 = s % 2 → m.Γ p q r s = spinRdm₂ 35 ψ (p % 2) (q % 2) (fn (f (p / 2))) (fn (f (q / 2))) (fn (f (r / 2))) (fn (f (s / 2)))
  have d := dqg m g hQ hX hY
  have l (s t : ℕ) := lift_pairs (I := range (n*n)) (M := fun p q => (fun i j k l => 2*(Q i j k l + X k i j l - Y k i j l - (Y l i j k + Y k j i l))) (p/n) (p%n) (q/n) (q%n)) (f := fun p => fn (f (p/n))) (g := fun p => fn (f (p%n))) s t hP hψ hw (fun _ _ => ⟨ra _, ra _⟩)
    fun u hu _ => le_trans (scg fun _ _ => scg fun _ _ => by ring).le (h u hu)
  --> l : ∀ (s t : ℕ), ∑ a ∈ range (n * n), ∑ b ∈ range (n * n), (fun i j k l => 2 * (Q i j k l + X k i j l - Y k i j l - (Y l i j k + Y k j i l))) (a / n) (a % n) (b / n) (b % n) * spinRdm₂ 35 ψ s t (fn (f (a / n))) (fn (f (a % n))) (fn (f (b / n))) (fn (f (b % n))) ≤ ∑ i with spin 35 i = s, ∑ j with spin 35 j = t ∧ j ≠ i, ∫ (x : Config 70), w ![x i, x j] * ψ x ^ 2
  have l2 := sum_le_sum (s := range 2) fun s _ => sum_le_sum (s := range 2) fun t _ => l s t
  --> l2 : ∑ i ∈ range 2, ∑ i_1 ∈ range 2, ∑ a ∈ range (n * n), ∑ b ∈ range (n * n), (fun i j k l => 2 * (Q i j k l + X k i j l - Y k i j l - (Y l i j k + Y k j i l))) (a / n) (a % n) (b / n) (b % n) * spinRdm₂ 35 ψ i i_1 (fn (f (a / n))) (fn (f (a % n))) (fn (f (b / n))) (fn (f (b % n))) ≤ ∑ i ∈ range 2, ∑ i_1 ∈ range 2, ∑ i with spin 35 i = i, ∑ j with spin 35 j = i_1 ∧ j ≠ i, ∫ (x : Config 70), w ![x i, x j] * ψ x ^ 2
  rw [← sum_pairs_by_spin 35 fun i j => ∫ x, w ![x i, x j] * ψ x^2] at l2
  --> l2 : … ≤ ∑ i, ∑ j < i, ((∫ (x : Config 70), w ![x i, x j] * ψ x ^ 2) + ∫ (x : Config 70), w ![x j, x i] * ψ x ^ 2)
  have e0 (i j : Fin 70) : (∫ x, w ![x i, x j] * ψ x^2) + ∫ x, w ![x j, x i] * ψ x^2 = 2*∫ x, w ![x i, x j] * ψ x^2 := by
    rw [two_mul]; congr 2; ext x; /-> x : Config 70  ⊢ w ![x j, x i] * ψ x ^ 2 = w ![x i, x j] * ψ x ^ 2 -/ rw [sy]
  simp only [e0, ← mul_sum] at l2
  have dv (i s : ℕ) (h : s < 2) : (2*i+s)/2 = i := by omega
  have md (i s : ℕ) (h : s < 2) : (2*i+s)%2 = s := by omega
  rw [S4_cg (g := fun i j k l => (Q i j k l + X k i j l - Y k i j l - (Y l i j k + Y k j i l)) * ∑ s ∈ range 2, ∑ t ∈ range 2, spinRdm₂ 35 ψ s t (fn (f i)) (fn (f j)) (fn (f k)) (fn (f l))) (fun i _ j _ k _ l _ => by
    --> i : ℕ;  x✝³ : i < n;  j : ℕ;  x✝² : j < n;  k : ℕ;  x✝¹ : k < n;  l : ℕ;  x✝ : l < n
    --> ⊢ (Q i j k l + X k i j l - Y k i j l - (Y l i j k + Y k j i l)) * ∑ s ∈ range 2, ∑ t ∈ range 2, m.Γ (2 * i + s) (2 * j + t) (2 * k + s) (2 * l + t) = (Q i j k l + X k i j l - Y k i j l - (Y l i j k + Y k j i l)) * ∑ s ∈ range 2, ∑ t ∈ range 2, spinRdm₂ 35 ψ s t (fn (f i)) (fn (f j)) (fn (f k)) (fn (f l))
    congr 1; refine scg fun s hs => scg fun t ht => ?_
    --> s : ℕ;  hs : s < 2;  t : ℕ;  ht : t < 2
    --> ⊢ m.Γ (2 * i + s) (2 * j + t) (2 * k + s) (2 * l + t) = spinRdm₂ 35 ψ s t (fn (f i)) (fn (f j)) (fn (f k)) (fn (f l))
    rw [m2 _ (by omega) _ (by omega) _ (by omega) _ (by omega) (by omega) (by omega)]; simp only [dv, md, hs, ht]), ← S4_flat] at d
  have e1 (A : ℕ → ℕ → ℝ) : ∑ i ∈ range n, ∑ j ∈ range n, A i j * gam ψ (f i) (f j) = ∑ i ∈ range n, ∑ j ∈ range n, A i j * ∑ s ∈ range 2, m.γ (2*i+s) (2*j+s) := scg fun i _ => scg fun j _ => by
    --> A : ℕ → ℕ → ℝ;  i : ℕ;  x✝¹ : i < n;  j : ℕ;  x✝ : j < n
    --> ⊢ A i j * gam ψ (f i) (f j) = A i j * ∑ s ∈ range 2, m.γ (2 * i + s) (2 * j + s)
    congr 1; refine scg fun s hs => ?_
    --> s : ℕ;  hs : s < 2  ⊢ spinRdm₁ 35 ψ s (fn (f i)) (fn (f j)) = m.γ (2 * i + s) (2 * j + s)
    rw [m1 _ (by omega) _ (by omega) (by omega)]; /-> ⊢ … = spinRdm₁ 35 ψ ((2 * i + s) % 2) (fn (f ((2 * i + s) / 2))) (fn (f ((2 * j + s) / 2))) -/ simp only [dv, md, hs]
  rw [e1]; rw [S4] at d
  --> ⊢ (∑ i ∈ range n, ∑ j ∈ range n, … * ∑ s ∈ range 2, m.γ (2 * i + s) (2 * j + s) - …) ≤ …
  simp only [neg_mul, sum_neg_distrib, sum_mul]
  --> ⊢ (-∑ x ∈ range n, ∑ x_1 ∈ range n, ∑ x_2 ∈ range n, ∑ i ∈ range n, (kd x_2 i * (X x_2 x i x_1 + 3 * Y x_2 x i x_1 - 2 * Q x_2 x i x_1 - 2 * Q x x_2 x_1 i + Q x_2 x x_1 i + Q x x_2 i x_1) - g x_2 i * (X x x_1 x_2 i + X x_2 i x x_1)) * ∑ s ∈ range 2, m.γ (2 * x + s) (2 * x_1 + s) - …) ≤ …
  have e2 (A : ℕ → ℕ → ℝ) (B : T4) : ∑ s ∈ range 2, ∑ t ∈ range 2, ∑ p ∈ range (n*n), ∑ q ∈ range (n*n), 2*A p q * B s t p q = 2*∑ p ∈ range (n*n), ∑ q ∈ range (n*n), A p q * ∑ s ∈ range 2, ∑ t ∈ range 2, B s t p q := by
    simp only [sum_range_succ, sum_range_zero, zero_add, mul_add, sum_add_distrib, mul_sum, mul_assoc]
  rw [e2] at l2
  --> l2 : 2 * ∑ p ∈ range (n * n), ∑ q ∈ range (n * n), (Q (p / n) (p % n) (q / n) (q % n) + X (q / n) (p / n) (p % n) (q % n) - Y (q / n) (p / n) (p % n) (q % n) - (Y (q % n) (p / n) (p % n) (q / n) + Y (q / n) (p % n) (p / n) (q % n))) * ∑ s ∈ range 2, ∑ t ∈ range 2, spinRdm₂ 35 ψ s t (fn (f (p / n))) (fn (f (p % n))) (fn (f (q / n))) (fn (f (q % n))) ≤ 2 * ∑ i, ∑ i_1 < i, ∫ (x : Config 70), w ![x i, x i_1] * ψ x ^ 2
  linarith
end AD
end
end

-- Module Loc
def Loc.Facts : Prop :=
  (∀ «t» : ℕ, «t» < (2 : ℕ) → (((0 : ℝ) < (Numerics.«tp» «t» (0 : ℕ))) ∧ (((0 : ℝ) ≤ (Numerics.«tp» «t» (1 : ℕ))) ∧ (((0 : ℝ) ≤ (Numerics.«tp» «t» (2 : ℕ))) ∧ ((0 : ℝ) ≤ (Numerics.«tp» «t» (3 : ℕ))))))) ∧
  (((0 : ℝ) < (Numerics.«mu»)) ∧ (((0 : ℕ) < (Numerics.«nm»)) ∧ (((0 : … (the rest restates the numerics in Lean)
section
noncomputable section
namespace AD
open QM Real Finset Numerics QM.Gaussian
theorem ev_mom {p : ℝ} (h : 0 < p) (k) : Ev (fun x : ℝ => x^k * exp (-p*x^2)) (mom k p) := by
  constructor
  --> ⊢ Integrable (fun x => x ^ k * rexp (-p * x ^ 2)) volume
  · simpa [line] using integrable_line_mul (a := p) (b := 0) (A := 0) (B := 0) (i := k) (j := 0) (by linarith)
  --> ⊢ ∫ (x : ℝ), (fun x => x ^ k * rexp (-p * x ^ 2)) x = mom k p
  have a : ∫ x : ℝ, x^k * exp (-x^2) = mo k := by simpa [line, mo] using line_overlap (a := 1) (b := 0) (A := 0) (B := 0) (i := k) (j := 0) (by norm_num)
  have b := Measure.integral_comp_mul_left (fun x : ℝ => x^k * exp (-x^2)) √p
  --> b : ∫ (x : ℝ), (√p * x) ^ k * rexp (-(√p * x) ^ 2) = |(√p)⁻¹| • ∫ (y : ℝ), y ^ k * rexp (-y ^ 2)
  have s := sqrt_pos.2 h
  --> s : 0 < √p
  simp only [mul_pow, sq_sqrt h.le, mul_assoc, integral_const_mul, a, abs_of_pos (inv_pos.2 s), smul_eq_mul] at b
  --> b : √p ^ k * ∫ (a : ℝ), a ^ k * rexp (-(p * a ^ 2)) = (√p)⁻¹ * mo k
  rw [show mom k p = mo k / √p^(k+1) by unfold mom; split_ifs with h <;> simp [h], eq_div_iff (by positivity)]
  --> ⊢ (∫ (x : ℝ), (fun x => x ^ k * rexp (-p * x ^ 2)) x) * √p ^ (k + 1) = mo k
  simp only [neg_mul]
  --> ⊢ (∫ (x : ℝ), x ^ k * rexp (-(p * x ^ 2))) * √p ^ (k + 1) = mo k
  rw [eq_inv_mul_iff_mul_eq₀ s.ne'] at b; rw [← b]; /-> b : √p * (√p ^ k * ∫ (a : ℝ), a ^ k * rexp (-(p * a ^ 2))) = mo k  ⊢ … = √p * (√p ^ k * ∫ (a : ℝ), a ^ k * rexp (-(p * a ^ 2))) -/ ring
def F1 (i j : ℕ) (a b g x y : ℝ) := x^i*y^j*exp (-a*x^2-b*y^2+2*g*x*y)
theorem J1_eq {a b g : ℝ} (ha : |g| < a) (hb : |g| < b) (i j) : ∫ x, ∫ y, F1 i j a b g x y = J1 i j a b g := by
  have b0 : 0 < b := (abs_nonneg _).trans_lt hb
  have a0 : 0 < a-g^2/b := by rw [sub_pos, div_lt_iff₀ b0, ← sq_abs]; /-> ⊢ |g| ^ 2 < a * b -/ nlinarith [abs_nonneg g]
  refine ((Ev.sum (n := j+1) (fun n => j.choose n * (g/b)^n * mom (j-n) b) fun n _ => ev_mom a0 (i+n)).cg fun x => ?_).2
  --> x : ℝ
  --> ⊢ ∫ (y : ℝ), F1 i j a b g x y = ∑ i_1 ∈ range (j + 1), ↑(j.choose i_1) * (g / b) ^ i_1 * mom (j - i_1) b * (x ^ (i + i_1) * rexp (-(a - g ^ 2 / b) * x ^ 2))
  rw [← integral_add_left_eq_self _ (g/b*x)]
  --> ⊢ ∫ (x_1 : ℝ), F1 i j a b g x (g / b * x + x_1) ∂volume = …
  refine ((Ev.sum (n := j+1) (fun n => j.choose n * (g/b)^n * (x^(i+n)*exp (-(a-g^2/b)*x^2))) fun n _ => ev_mom b0 (j-n)).cg fun y => ?_).2.trans (scg fun _ _ => by ring)
  --> y : ℝ
  --> ⊢ F1 i j a b g x (g / b * x + y) = ∑ i_1 ∈ range (j + 1), ↑(j.choose i_1) * (g / b) ^ i_1 * … * (y ^ (j - i_1) * rexp (-b * y ^ 2))
  rw [F1, add_pow _ _ j, show -a*x^2-b*(g/b*x+y)^2+2*g*x*(g/b*x+y) = -(a-g^2/b)*x^2 + -b*y^2 by field_simp; ring, exp_add, mul_sum, sum_mul]
  --> ⊢ ∑ i_1 ∈ range (j + 1), x ^ i * ((g / b * x) ^ i_1 * y ^ (j - i_1) * ↑(j.choose i_1)) * (rexp (-(a - g ^ 2 / b) * x ^ 2) * rexp (-b * y ^ 2)) = …
  exact scg fun _ _ => by rw [mul_pow]; /-> x✝ : x✝¹ < j + 1  ⊢ x ^ i * ((g / b) ^ x✝¹ * x ^ x✝¹ * y ^ (j - x✝¹) * ↑(j.choose x✝¹)) * … = ↑(j.choose x✝¹) * (g / b) ^ x✝¹ * (x ^ (i + x✝¹) * rexp (-(a - g ^ 2 / b) * x ^ 2)) * (y ^ (j - x✝¹) * rexp (-b * y ^ 2)) -/ ring
theorem ev_F {a b g : ℝ} (ha : |g| < a) (hb : |g| < b) (R : Space) (l m : Fin 3 → ℕ) :
    Ev (fun y : Config 2 => ∏ k, F1 (l k) (m k) a b g (y 0 k - R k) (y 1 k - R k)) (∏ k, J1 (l k) (m k) a b g) := by
  have a0 := sub_pos.2 ha; have b0 := sub_pos.2 hb
  --> a0 : 0 < a - |g|;  b0 : 0 < b - |g|
  have i : Integrable fun y : Config 2 => ∏ k, F1 (l k) (m k) a b g (y 0 k - R k) (y 1 k - R k) := by
    have r1 := rapid_gto (A := R) (l := l) a0; have r2 := rapid_gto (A := R) (l := m) b0
    --> r1 : Rapid (gto (a - |g|) R l);  r2 : Rapid (gto (b - |g|) R m)
    refine Integrable.mono (g := fun y : Config 2 => gto (a-|g|) R l (y 0) * gto (b-|g|) R m (y 1)) (by fun_prop (disch := assumption)) (Continuous.aestronglyMeasurable (by unfold F1; fun_prop)) (.of_forall fun y => ?_)
    --> y : Config 2  ⊢ ‖…‖ ≤ ‖gto (a - |g|) R l (y 0) * gto (b - |g|) R m (y 1)‖
    simp only [gto_eq_prod, ← prod_mul_distrib, norm_prod]
    --> ⊢ ∏ b_1, ‖F1 (l b_1) (m b_1) a b g ((y 0).ofLp b_1 - R.ofLp b_1) ((y 1).ofLp b_1 - R.ofLp b_1)‖ ≤ ∏ b_1, ‖line (a - |g|) (R.ofLp b_1) (l b_1) ((y 0).ofLp b_1) * line (b - |g|) (R.ofLp b_1) (m b_1) ((y 1).ofLp b_1)‖
    refine prod_le_prod (fun _ _ => norm_nonneg _) fun k _ => ?_
    --> k : Fin 3;  x✝ : k ∈ univ
    --> ⊢ ‖F1 (l k) (m k) a b g ((y 0).ofLp k - R.ofLp k) ((y 1).ofLp k - R.ofLp k)‖ ≤ ‖line (a - |g|) (R.ofLp k) (l k) ((y 0).ofLp k) * line (b - |g|) (R.ofLp k) (m k) ((y 1).ofLp k)‖
    simp only [F1, line]; generalize y 0 k - R k = u; generalize y 1 k - R k = v
    --> u v : ℝ
    --> ⊢ ‖u ^ l k * v ^ m k * rexp (-a * u ^ 2 - b * v ^ 2 + 2 * g * u * v)‖ ≤ ‖u ^ l k * rexp (-(a - |g|) * u ^ 2) * (v ^ m k * rexp (-(b - |g|) * v ^ 2))‖
    rw [mul_mul_mul_comm (u^_), ← exp_add, norm_mul _ (exp _), norm_mul _ (exp _)]; gcongr _ * ?_
    --> ⊢ ‖rexp (-a * u ^ 2 - b * v ^ 2 + 2 * g * u * v)‖ ≤ ‖rexp (-(a - |g|) * u ^ 2 + -(b - |g|) * v ^ 2)‖
    simp only [norm_eq_abs, abs_exp, exp_le_exp]
    --> ⊢ -a * u ^ 2 - b * v ^ 2 + 2 * g * u * v ≤ -(a - |g|) * u ^ 2 + -(b - |g|) * v ^ 2
    nlinarith [mul_nonneg (sub_nonneg.2 (le_abs_self g)) (sq_nonneg (u+v)), mul_nonneg (sub_nonneg.2 (neg_le_abs g)) (sq_nonneg (u-v))]
  refine ⟨i, ?_⟩
  --> ⊢ ∫ (x : Config 2), … x = ∏ k, J1 (l k) (m k) a b g
  rw [(integral_two_particles i).1]
  --> ⊢ ∫ (y : Space) (z : Space), ∏ k, F1 (l k) (m k) a b g ((![y, z] 0).ofLp k - R.ofLp k) ((![y, z] 1).ofLp k - R.ofLp k) = ∏ k, J1 (l k) (m k) a b g
  simp only [Matrix.cons_val_zero, Matrix.cons_val_one]
  --> ⊢ ∫ (y : Space) (z : Space), ∏ k, F1 (l k) (m k) a b g (y.ofLp k - R.ofLp k) (z.ofLp k - R.ofLp k) = ∏ k, J1 (l k) (m k) a b g
  simp only [fun x : Space => HermiteGaussian.integral_prod_coord fun k y => F1 (l k) (m k) a b g (x k - R k) (y - R k), integral_sub_right_eq_self]
  --> ⊢ ∫ (y : Space), ∏ x, ∫ (x_1 : ℝ), F1 (l x) (m x) a b g (y.ofLp x - R.ofLp x) x_1 = ∏ k, J1 (l k) (m k) a b g
  rw [HermiteGaussian.integral_prod_coord fun k x => ∫ y, F1 (l k) (m k) a b g (x - R k) y]
  --> ⊢ ∏ k, ∫ (x : ℝ) (y : ℝ), F1 (l k) (m k) a b g (x - R.ofLp k) y = ∏ k, J1 (l k) (m k) a b g
  exact prod_congr rfl fun k _ => (integral_sub_right_eq_self (fun x => ∫ y, F1 (l k) (m k) a b g x y) _).trans (J1_eq ha hb ..)
def MM (a : ℕ) (x y : Space) := mf (‖x-y‖^2) * thf (a%2) (‖(1/2:ℝ)•(x+y)-RR a‖^2)
theorem lexp (t p) : 0 < lex t p := pos_pos _
def lχ (a p : ℕ) : TS := GG (lex (a%2) p) (lexp _ _) a (lw p)
def orb (a i : ℕ) : TS := lin Numerics.lp (LU (a%2) i) (lχ a)
theorem term_mono {c t s u : ℝ} (h : 0 ≤ c*t) (l : s ≤ u) : c*exp (t*s) ≤ c*exp (t*u) :=
  monotone_of_hasDerivAt_nonneg (f := fun s => c*exp (t*s)) (fun x => ((hasDerivAt_id' x).const_mul t).exp.const_mul c) (fun x => by simp only [Pi.zero_apply]; nlinarith [exp_pos (t*x)]) l
section
variable (h : Loc.Facts)
include h
theorem mf_mono {s u} (l : s ≤ u) : mf s ≤ mf u := sum_le_sum fun j hj => term_mono (h.2.1.2.2.2.1 j (mem_range.1 hj)) l
theorem th_mono (a : ℕ) {s u} (s0 : 0 ≤ s) (l : s ≤ u) : thf (a%2) s ≤ thf (a%2) u := by
  obtain ⟨p0, p1, p2, p3⟩ := h.1 (a%2) (by omega)
  --> p0 : 0 < tp (a % 2) 0;  p1 : 0 ≤ tp (a % 2) 1;  p2 : 0 ≤ tp (a % 2) 2;  p3 : 0 ≤ tp (a % 2) 3
  have : 0 ≤ exp (tp (a%2) 3*s) - 1 := sub_nonneg.2 (one_le_exp (by positivity))
  simp only [thf]; /-> ⊢ tp (a % 2) 0 + tp (a % 2) 1 * (rexp (tp (a % 2) 3 * s) - 1) ^ 2 + tp (a % 2) 2 * (rexp (tp (a % 2) 3 * s) - 1) ^ 3 ≤ tp (a % 2) 0 + tp (a % 2) 1 * (rexp (tp (a % 2) 3 * u) - 1) ^ 2 + tp (a % 2) 2 * (rexp (tp (a % 2) 3 * u) - 1) ^ 3 -/ gcongr
theorem th_pos (a : ℕ) {s} (s0 : 0 ≤ s) : 0 < thf (a%2) s := lt_of_lt_of_le (by simpa [thf] using (h.1 (a%2) (by omega)).1) (th_mono h a le_rfl s0)
theorem mf_pos {s} (s0 : 0 ≤ s) : 0 < mf s := h.2.1.2.2.1.trans_le (mf_mono h s0)
theorem MM_pos (a x y) : 0 < MM a x y := mul_pos (mf_pos h (sq_nonneg _)) (th_pos h a (sq_nonneg _))
theorem wt_MM (a) {N} (i j : Fin N) : Weight fun y : Config N => (MM a (y i) (y j))⁻¹ := by
  have p := mul_pos (mf_pos h le_rfl) (th_pos h a le_rfl)
  --> p : 0 < mf 0 * thf (a % 2) 0
  refine Weight.mono (g := fun _ => (mf 0 * thf (a%2) 0)⁻¹) (by fun_prop) (Continuous.measurable (by simp only [MM, mf, thf]; fun_prop)).inv.aestronglyMeasurable fun y => ?_
  --> y : Config N  ⊢ |(MM a (y i) (y j))⁻¹| ≤ (mf 0 * thf (a % 2) 0)⁻¹
  rw [abs_of_pos (inv_pos.2 (MM_pos h ..))]
  --> ⊢ (MM a (y i) (y j))⁻¹ ≤ (mf 0 * thf (a % 2) 0)⁻¹
  exact inv_anti₀ p (mul_le_mul (mf_mono h (sq_nonneg _)) (th_mono h a le_rfl (sq_nonneg _)) (th_pos h a le_rfl).le (mf_pos h (sq_nonneg _)).le)
theorem split_le {x y : Space} (ne : x ≠ y) : ∑ a ∈ range 10, (MM a x y)⁻¹ + 65535/65536*softCoulomb mu ‖x-y‖ ≤ 1/‖x-y‖ := by
  have r0 := norm_sub_pos_iff.2 ne
  --> r0 : 0 < ‖x - y‖
  simp only [MM, mul_inv, ← mul_sum]
  --> ⊢ (mf (‖x - y‖ ^ 2))⁻¹ * ∑ i ∈ range 10, (thf (i % 2) (‖(1 / 2) • (x + y) - RR i‖ ^ 2))⁻¹ + … ≤ 1 / ‖x - y‖
  generalize ‖x-y‖ = r at *
  --> r : ℝ;  r0 : 0 < r  ⊢ (mf (r ^ 2))⁻¹ * … + 65535 / 65536 * softCoulomb mu r ≤ 1 / r
  have m0 := mf_pos h (sq_nonneg r)
  --> m0 : 0 < mf (r ^ 2)
  obtain ⟨i, hi, j, hj, c⟩ := cell2 ((1/2:ℝ)•(x+y))
  --> i : ℕ;  hi : i < 1802;  j : ℕ;  hj : j < 1802
  --> c : ∀ (a : ℕ), 0 ≤ cell i a 0 + cell j a 1 ∧ cell i a 0 + cell j a 1 ≤ ‖(1 / 2) • (x + y) - RR a‖ ^ 2
  have : ∑ a ∈ range 10, (thf (a%2) (‖(1/2:ℝ)•(x+y)-RR a‖^2))⁻¹ ≤ 1 := le_trans (sum_le_sum fun a _ => by
    --> a : ℕ;  x✝ : a ∈ range 10
    --> ⊢ (thf (a % 2) (‖(1 / 2) • (x + y) - RR a‖ ^ 2))⁻¹ ≤ 1 / thf (a % 2) (cell i a 0 + cell j a 1)
    rw [one_div (thf _ _)]; exact inv_anti₀ (th_pos h a (c a).1) (th_mono h a (c a).1 (c a).2)) (h.2.2.2.1 i hi j hj)
  grw [this]
  --> ⊢ (mf (r ^ 2))⁻¹ * 1 + 65535 / 65536 * softCoulomb mu r ≤ 1 / r
  have e (z) : Numerics.erf z = softCoulomb z 1 := by simp [softCoulomb_eq_erf]
  have e1 (z) : Numerics.erf z ≤ 1 := by simpa [e] using softCoulomb_le z one_pos
  obtain ⟨mu0, n0, -, ct, t1, c0, t2⟩ := h.2.1
  --> mu0 : 0 < mu;  n0 : 0 < nm;  ct : ∀ j < nm, 0 ≤ mc j * Numerics.mt j;  t1 : ↑(65536 * 7) ≤ mf 49
  --> c0 : 0 ≤ mc 0;  t2 : 65536 ≤ mc 0 * rexp (Numerics.mt 0 * 49) * Numerics.mt 0
  have key : r ≤ mf (r^2) * (1-65535/65536*Numerics.erf (mu*r)) := by
    rcases lt_or_ge r 7 with l | l
    --> l : r < 7
    · have f1 := Nat.floor_le (a := 50000*r) (by positivity); have f2 := Nat.lt_floor_add_one (50000*r)
      --> f1 : ↑⌊50000 * r⌋₊ ≤ 50000 * r;  f2 : 50000 * r < ↑⌊50000 * r⌋₊ + 1
      refine le_trans (by linarith) ((h.2.2.1 ⌊50000*r⌋₊ ((Nat.floor_lt (by positivity)).2 (by push_cast; linarith))).trans (mul_le_mul (mf_mono h (by gcongr; linarith)) ?_ (by grw [e1]; norm_num) m0.le))
      --> ⊢ 1 - 65535 / 65536 * erf (mu * ((↑⌊50000 * r⌋₊ + 1) / 50000)) ≤ 1 - 65535 / 65536 * erf (mu * r)
      simp only [e]; gcongr _ - _ * ?_; /-> ⊢ softCoulomb (mu * r) 1 ≤ softCoulomb (mu * ((↑⌊50000 * r⌋₊ + 1) / 50000)) 1 -/ exact softCoulomb_mono 1 (by gcongr; /-> ⊢ r ≤ (↑⌊50000 * r⌋₊ + 1) / 50000 -/ linarith)
    --> l : 7 ≤ r
    · have l2 : 49 ≤ r^2 := by nlinarith
      have s := single_le_sum (s := range nm) (f := fun j => mc j*exp (Numerics.mt j*r^2) - mc j*exp (Numerics.mt j*49)) (fun j hj => sub_nonneg.2 (term_mono (ct j (mem_range.1 hj)) l2)) (mem_range.2 n0)
      --> s : mc 0 * rexp (Numerics.mt 0 * r ^ 2) - mc 0 * rexp (Numerics.mt 0 * 49) ≤ ∑ x ∈ range nm, (mc x * rexp (Numerics.mt x * r ^ 2) - mc x * rexp (Numerics.mt x * 49))
      rw [sum_sub_distrib, ← mf, ← mf] at s
      --> s : mc 0 * rexp (Numerics.mt 0 * r ^ 2) - mc 0 * rexp (Numerics.mt 0 * 49) ≤ mf (r ^ 2) - mf 49
      rw [show Numerics.mt 0*r^2 = Numerics.mt 0*49+Numerics.mt 0*(r^2-49) by ring, exp_add] at s
      --> s : mc 0 * (rexp (Numerics.mt 0 * 49) * rexp (Numerics.mt 0 * (r ^ 2 - 49))) - mc 0 * rexp (Numerics.mt 0 * 49) ≤ mf (r ^ 2) - mf 49
      have l3 := sub_nonneg.2 l2
      --> l3 : 0 ≤ r ^ 2 - 49
      have : 65536*r ≤ mf (r^2) := by
        have : r-7 ≤ r^2-49 := by nlinarith
        have t1 : 65536*7 ≤ mf 49 := by exact_mod_cast t1
        linear_combination s + t1 + 65536*this + mul_le_mul_of_nonneg_right t2 l3 + mc 0*exp (Numerics.mt 0*49)*add_one_le_exp (Numerics.mt 0*(r^2-49))
      grw [e1]; /-> ⊢ r ≤ mf (r ^ 2) * (1 - 65535 / 65536 * 1) -/ linarith
  rw [softCoulomb_eq_erf _ r0.ne', ← sub_nonneg]
  --> ⊢ 0 ≤ 1 / r - ((mf (r ^ 2))⁻¹ * 1 + 65535 / 65536 * (erf (mu * r) / r))
  refine (div_nonneg (sub_nonneg.2 key) (mul_pos r0 m0).le).trans_eq ?_
  --> ⊢ (mf (r ^ 2) * (1 - 65535 / 65536 * erf (mu * r)) - r) / (r * mf (r ^ 2)) = …
  field_simp; /-> ⊢ mf (r ^ 2) * (65536 - 65535 * erf (r * mu)) - r * 65536 = mf (r ^ 2) * 65536 - (r * 65536 + mf (r ^ 2) * 65535 * erf (r * mu)) -/ ring
theorem ev_M0 (a) {p q r s} (hp : p < Numerics.lp) (hq : q < Numerics.lp) (hr : r < Numerics.lp) (hs : s < Numerics.lp) :
    Ev (fun y : Config 2 => MM a (y 0) (y 1) * (fn (lχ a p) (y 0) * fn (lχ a q) (y 1) * fn (lχ a r) (y 0) * fn (lχ a s) (y 1))) (M0 (a%2) p q r s) := by
  have c := h.2.2.2.2.1 (a%2) (by omega)
  --> c : ∀ p < Numerics.lp, ∀ j < nm, ∀ k < 4, |gmm (a % 2) j k| + shf (a % 2) j k < 2 * lex (a % 2) p
  have d := h.2.2.2.2.2.1 (a%2) (by omega)
  --> d : ∀ p < Numerics.lp, ∀ q < Numerics.lp, ∀ k < 3, ie (a % 2) (pid p q k) = lex (a % 2) p + lex (a % 2) q ∧ ip (pid p q k) = dig (lw p) k + dig (lw q) k
  have th (t s) : thf t s = ∑ k ∈ range 4, tc t k * exp (k*(tp t 3*s)) := by
    simp only [exp_nat_mul]; simp [thf, tc, sum_range_succ]; /-> ⊢ tp t 0 + tp t 1 * (rexp (tp t 3 * s) - 1) ^ 2 + tp t 2 * (rexp (tp t 3 * s) - 1) ^ 3 = tp t 0 + tp t 1 - tp t 2 + (3 * tp t 2 - 2 * tp t 1) * rexp (tp t 3 * s) + (tp t 1 - 3 * tp t 2) * rexp (tp t 3 * s) ^ 2 + tp t 2 * rexp (tp t 3 * s) ^ 3 -/ ring
  refine (Ev.sum (f := fun k y => ∑ j ∈ range nm, mc j * (exp (Numerics.mt j*‖y 0-y 1‖^2) * exp (k*(tp (a%2) 3*‖(1/2:ℝ)•(y 0+y 1)-RR a‖^2)) * (fn (lχ a p) (y 0) * fn (lχ a q) (y 1) * fn (lχ a r) (y 0) * fn (lχ a s) (y 1)))) (tc (a%2)) fun k hk => Ev.sum mc fun j hj => ?_).cg fun y : Config 2 => ?_
  swap
  --> y : Config 2
  --> ⊢ … = ∑ i ∈ range 4, tc (a % 2) i * ∑ j ∈ range nm, mc j * (rexp (Numerics.mt j * ‖y 0 - y 1‖ ^ 2) * rexp (↑i * (tp (a % 2) 3 * ‖(1 / 2) • (y 0 + y 1) - RR a‖ ^ 2)) * (fn (lχ a p) (y 0) * fn (lχ a q) (y 1) * fn (lχ a r) (y 0) * fn (lχ a s) (y 1)))
  · rw [MM, th, mf, mul_sum]; simp only [sum_mul, mul_sum]; /-> ⊢ ∑ x ∈ range 4, ∑ i ∈ range nm, mc i * rexp (Numerics.mt i * ‖y 0 - y 1‖ ^ 2) * (tc (a % 2) x * rexp (↑x * …)) * … = ∑ x ∈ range 4, ∑ i ∈ range nm, tc (a % 2) x * (mc i * (rexp (Numerics.mt i * ‖y 0 - y 1‖ ^ 2) * rexp (↑x * (tp (a % 2) 3 * ‖(1 / 2) • (y 0 + y 1) - RR a‖ ^ 2)) * (fn (lχ a p) (y 0) * fn (lχ a q) (y 1) * fn (lχ a r) (y 0) * fn (lχ a s) (y 1)))) -/ exact scg fun _ _ => scg fun _ _ => by ring
  --> k : ℕ;  hk : k < 4;  j : ℕ;  hj : j < nm
  --> ⊢ Ev (fun y => rexp (Numerics.mt j * ‖y 0 - y 1‖ ^ 2) * rexp (↑k * (tp (a % 2) 3 * ‖(1 / 2) • (y 0 + y 1) - RR a‖ ^ 2)) * …) (JT (a % 2) (pid p r 0) (pid q s 0) j k * JT (a % 2) (pid p r 1) (pid q s 1) j k * JT (a % 2) (pid p r 2) (pid q s 2) j k)
  have e := ev_F (a := lex (a%2) p+lex (a%2) r-shf (a%2) j k) (b := lex (a%2) q+lex (a%2) s-shf (a%2) j k) (g := gmm (a%2) j k) (by linarith [c p hp j hj k hk, c r hr j hj k hk]) (by linarith [c q hq j hj k hk, c s hs j hj k hk]) (RR a) (fun k => dg (lw p) k+dg (lw r) k) (fun k => dg (lw q) k+dg (lw s) k)
  simp (disch := decide) only [JT, fun k z => (d p hp r hr k z).1, fun k z => (d p hp r hr k z).2, fun k z => (d q hq s hs k z).1, fun k z => (d q hq s hs k z).2]
  rw [Fin.prod_univ_three] at e
  refine e.cg fun y => ?_
  --> y : Config 2
  --> ⊢ … = ∏ k_1, F1 (dg (lw p) k_1 + dg (lw r) k_1) (dg (lw q) k_1 + dg (lw s) k_1) (lex (a % 2) p + lex (a % 2) r - shf (a % 2) j k) (lex (a % 2) q + lex (a % 2) s - shf (a % 2) j k) (gmm (a % 2) j k) ((y 0).ofLp k_1 - (RR a).ofLp k_1) ((y 1).ofLp k_1 - (RR a).ofLp k_1)
  have x (a b c d e f p q r s : ℝ) : exp a*exp b*(p*exp c*(q*exp d)*(r*exp e)*(s*exp f)) = p*r*(q*s)*exp (a+b+c+d+e+f) := by simp only [exp_add]; /-> ⊢ … = p * r * (q * s) * (rexp a * rexp b * rexp c * rexp d * rexp e * rexp f) -/ ring
  simp only [lχ, fn_GG, gto, F1, pow_add, prod_mul_distrib, ← exp_sum]
  rw [x]; congr 2
  --> ⊢ Numerics.mt j * ‖y 0 - y 1‖ ^ 2 + ↑k * … + -lex (a % 2) p * ‖y 0 - RR a‖ ^ 2 + -lex (a % 2) q * ‖y 1 - RR a‖ ^ 2 + -lex (a % 2) r * ‖y 0 - RR a‖ ^ 2 + -lex (a % 2) s * ‖y 1 - RR a‖ ^ 2 = ∑ x, (-… * ((y 0).ofLp x - (RR a).ofLp x) ^ 2 - … * ((y 1).ofLp x - (RR a).ofLp x) ^ 2 + 2 * gmm (a % 2) j k * ((y 0).ofLp x - (RR a).ofLp x) * ((y 1).ofLp x - (RR a).ofLp x))
  simp only [nsq, Fin.sum_univ_three, PiLp.smul_apply, PiLp.add_apply, smul_eq_mul, shf, gmm]; ring
theorem ev_M4 (a P Q) : Ev (fun y : Config 2 => MM a (y 0) (y 1) * ((fn (orb a (P/ln)) (y 0) * fn (orb a (P%ln)) (y 1)) * (fn (orb a (Q/ln)) (y 0) * fn (orb a (Q%ln)) (y 1)))) (M4 (a%2) P Q) := by
  refine (Ev.sum (LU (a%2) (P/ln)) fun p hp => Ev.sum (LU (a%2) (P%ln)) fun q hq => Ev.sum (LU (a%2) (Q/ln)) fun r hr => Ev.sum (LU (a%2) (Q%ln)) fun s hs => ev_M0 h a hp hq hr hs).cg fun y => ?_
  --> y : Config 2
  --> ⊢ … = ∑ i ∈ range Numerics.lp, LU (a % 2) (P / ln) i * ∑ i_1 ∈ range Numerics.lp, LU (a % 2) (P % ln) i_1 * ∑ i_2 ∈ range Numerics.lp, LU (a % 2) (Q / ln) i_2 * ∑ i_3 ∈ range Numerics.lp, LU (a % 2) (Q % ln) i_3 * (MM a (y 0) (y 1) * (fn (lχ a i) (y 0) * fn (lχ a i_1) (y 1) * fn (lχ a i_2) (y 0) * fn (lχ a i_3) (y 1)))
  simp only [orb, fn_lin, mul_assoc]; simp only [sum_mul]; simp only [mul_sum]
  iterate 4 refine scg fun _ _ => ?_
  --> x✝⁶ : x✝⁷ < Numerics.lp;  x✝⁴ : x✝⁵ < Numerics.lp;  x✝² : x✝³ < Numerics.lp;  x✝ : x✝¹ < Numerics.lp
  --> ⊢ (long)
  ring
theorem baz (a) {u : Config 2 → ℝ} (hu : Test u) : quad (ln*ln) (fun p q => Bm (a%2) (p/ln) (p%ln) (q/ln) (q%ln)) (fun p => ∫ y, fn (orb a (p/ln)) (y 0) * fn (orb a (p%ln)) (y 1) * u y) ≤ ∫ y, (MM a (y 0) (y 1))⁻¹ * u y^2 := by
  set b := fun p => ∫ y : Config 2, fn (orb a (p/ln)) (y 0) * fn (orb a (p%ln)) (y 1) * u y
  --> ⊢ quad (ln * ln) … b ≤ …
  refine (quad_le (h.2.2.2.2.2.2.2.1 (a%2) (by omega)) b).trans ?_
  --> ⊢ quad (ln * ln) (fun i j => (2 * ∑ k ∈ range (yn i), if yi i k = j then yv (a % 2) i k else 0) - ∑ k ∈ range (yn i), yv (a % 2) i k * MYT (a % 2) j (yi i k)) b ≤ …
  let F (p : ℕ) (y : Config 2) := fn (orb a (p/ln)) (y 0) * fn (orb a (p%ln)) (y 1)
  let X (p y) := ∑ k ∈ range (yn p), yv (a%2) p k * F (yi p k) y
  have e1 (p q) : Ev (fun y => MM a (y 0) (y 1) * (X p y * X q y)) (∑ k ∈ range (yn p), yv (a%2) p k * MYT (a%2) q (yi p k)) :=
    (Ev.sum _ fun k _ => Ev.sum (n := yn q) (yv (a%2) q) fun l _ => ev_M4 h a (yi p k) (yi q l)).cg fun y => by
      --> p q : ℕ;  y : Config 2
      --> ⊢ MM a (y 0) (y 1) * (X p y * X q y) = ∑ i ∈ range (yn p), yv (a % 2) p i * ∑ i_1 ∈ range (yn q), yv (a % 2) q i_1 * (MM a (y 0) (y 1) * (fn (orb a (yi p i / ln)) (y 0) * fn (orb a (yi p i % ln)) (y 1) * (fn (orb a (yi q i_1 / ln)) (y 0) * fn (orb a (yi q i_1 % ln)) (y 1))))
      simp only [X, F]; rw [sum_mul_sum]; simp only [mul_sum]; exact scg fun _ _ => scg fun _ _ => by ring
  have e2 (p) (hp : p < ln*ln) : Ev (fun y => X p y * u y) (∑ q ∈ range (ln*ln), b q * ∑ k ∈ range (yn p), if yi p k = q then yv (a%2) p k else 0) := by
    simp only [mul_sum]; rw [sum_comm, scg (g := fun k => yv (a%2) p k * b (yi p k)) fun k hk => by simp [h.2.2.2.2.2.2.1 p hp k hk, mul_comm]]
    --> ⊢ Ev (fun y => X p y * u y) (∑ i ∈ range (yn p), yv (a % 2) p i * b (yi p i))
    refine (Ev.sum (f := fun k y => F (yi p k) y * u y) _ fun k _ => ev (by simp only [F]; fun_prop)).cg fun y => by simp only [X, sum_mul, mul_assoc]
  rw [quad_sub, quad_mul, quad_eq, quad_eq, sub_le_iff_le_add]
  --> ⊢ (2 * ∑ i ∈ range (ln * ln), b i * ∑ j ∈ range (ln * ln), b j * …) ≤ (∫ (y : Config 2), (MM a (y 0) (y 1))⁻¹ * u y ^ 2) + ∑ i ∈ range (ln * ln), b i * ∑ j ∈ range (ln * ln), b j * …
  have iw : ∀ w : Config 2 → ℝ, Weight w → Integrable fun y => w y * u y^2 := fun w _ => by fun_prop
  refine ((Ev.sum b e2).mul 2).le ((ev (iw _ (wt_MM h a 0 1))).add (Ev.bil (f := X) (fun p _ q _ => e1 p q) b b)) (.of_forall fun y => ?_)
  --> y : Config 2
  --> ⊢ 2 * ∑ i ∈ range (ln * ln), b i * (X i y * u y) ≤ (MM a (y 0) (y 1))⁻¹ * u y ^ 2 + MM a (y 0) (y 1) * ((∑ i ∈ range (ln * ln), b i * X i y) * ∑ i ∈ range (ln * ln), b i * X i y)
  simp only [← mul_assoc (b _), ← sum_mul]
  --> ⊢ 2 * (… * u y) ≤ (MM a (y 0) (y 1))⁻¹ * u y ^ 2 + MM a (y 0) (y 1) * ((∑ i ∈ range (ln * ln), b i * X i y) * ∑ i ∈ range (ln * ln), b i * X i y)
  have m := MM_pos h a (y 0) (y 1)
  --> m : 0 < MM a (y 0) (y 1)
  generalize MM a (y 0) (y 1) = M at *; generalize ∑ i ∈ range (ln*ln), b i * X i y = z
  --> M : ℝ;  m : 0 < M;  z : ℝ  ⊢ 2 * (z * u y) ≤ M⁻¹ * u y ^ 2 + M * (z * z)
  rw [← sub_nonneg]; refine (show 0 ≤ (M*z-u y)^2/M by positivity).trans_eq ?_; field_simp; /-> ⊢ (M * z - u y) ^ 2 = u y ^ 2 + M ^ 2 * z ^ 2 - M * z * u y * 2 -/ ring
theorem loc {ψ : Config 70 → ℝ} (hP : Pauli 35 ψ) (hψ : Test ψ) (h1 : ∫ x, ψ x^2 = 1) (a) (ha : a < 10) :
    ∑ i ∈ range ln, ∑ j ∈ range ln, LA (a%2) i j * gam ψ (orb a i) (orb a j) - Lc (a%2) ≤ ∑ i, ∑ j ∈ Iio i, ∫ x, (MM a (x i) (x j))⁻¹ * ψ x^2 := by
  have z := h.2.2.2.2.2.2.2.2.1 (a%2) (by omega)
  --> z : ∀ w < 3, psd (ln * ln) fun p q => ZZ (a % 2) w (p / ln) (p % ln) (q / ln) (q % ln)
  exact dqg2 (Q := ZZ (a%2) 0) (X := ZZ (a%2) 1) (Y := ZZ (a%2) 2) hP hψ h1 (orb a) (psd_congr (h.2.2.2.2.2.2.2.2.2.1 a ha) fun i _ j _ => by
    --> i : ℕ;  x✝¹ : i < ln;  j : ℕ;  x✝ : j < ln
    --> ⊢ kd i j - ∑ p ∈ range Numerics.lp, LU (a % 2) i p * ∑ q ∈ range Numerics.lp, LU (a % 2) j q * LS a p q = kd i j - (II (orb a i)) (orb a j)
    rw [orb, linL]; simp only [orb, linR, lχ, II_GG, LS]) (gsh (a%2)) (z 0 (by omega)) (z 1 (by omega)) (z 2 (by omega)) (wt_MM h a 0 1)
    (fun x y => by simp only [MM, Matrix.cons_val_zero, Matrix.cons_val_one, norm_sub_rev x y, add_comm x y]) fun u hu => baz h a hu
end
end AD
end
end

-- Module Low
def Low.Facts : Prop :=
  ((∀ «s» : ℕ, «s» < (60 : ℕ) → ((0 : ℝ) < (Numerics.«qv» «s»))) ∧ ((∀ «a» : ℕ, «a» < (15 : ℕ) → ((0 : ℝ) < (Numerics.«hy» «a»))) ∧ ((((Numerics.«M_tau») + ((8 : ℝ) * (∑ «a» ∈ Finset.range (15 : ℕ), (Numerics.«hy» «a»)))) ≤ (1 : ℝ)) ∧ (((Numerics.«nP») ≤ (Numerics.«M_k»)) ∧ … (the rest restates the numerics in Lean)
section
noncomputable section
namespace AD
open QM Real Finset Numerics
theorem win {o n k : ℕ} (h : o+n ≤ k) (f : ℕ → ℝ) : ∑ i ∈ range k, (if o ≤ i ∧ i < o+n then f i else 0) = ∑ i ∈ range n, f (o+i) := by
  rw [← sum_filter, show filter _ (range k) = Ico o (o+n) by ext; simp; omega, sum_Ico_eq_sum_range]; simp
def Vx (x : Space) := ∑ a ∈ range 15, (-nZ a/‖x-RR a‖ + ∑ s ∈ range 4, 65535/65536*qq (4*a+s) * softCoulomb (1/√(w0+qv (4*a+s))) ‖x-RR a‖)
theorem wt_Vx : Weight Vx := by
  refine Weight.sum _ fun a _ => Weight.add (by fun_prop) (Weight.sum _ fun s _ => Weight.const_mul ?_ _)
  --> a : ℕ;  x✝¹ : a ∈ range 15;  s : ℕ;  x✝ : s ∈ range 4
  --> ⊢ Weight fun x => softCoulomb (1 / √(w0 + qv (4 * a + s))) ‖x - RR a‖
  exact Weight.mono (g := fun _ => 2*(1/√(w0+qv (4*a+s)))/√π) (by fun_prop) (Continuous.aestronglyMeasurable (by fun_prop)) fun x => abs_softCoulomb_le (by positivity) _
section
variable (h : Low.Facts) (g : GenM.Facts) (s : Sh.Facts) (H : ∀ a < 15, Atom a)
include h
theorem AA_sum (X : ℕ → ℕ → ℝ) : ∑ i ∈ range M_k, ∑ j ∈ range M_k, AA i j * X i j =
    ∑ a ∈ range 10, ∑ i ∈ range ln, ∑ j ∈ range ln, LA (a%2) i j * X (lo a+i) (lo a+j) + ∑ i ∈ range nP, X i i := by
  simp only [AA, add_mul, sum_add_distrib, sum_mul]; congr 1
  --> ⊢ ∑ x ∈ range M_k, ∑ x_1 ∈ range M_k, ∑ i ∈ range 10, (if (lo i ≤ x ∧ x < lo i + ln) ∧ lo i ≤ x_1 ∧ x_1 < lo i + ln then LA (i % 2) (x - lo i) (x_1 - lo i) else 0) * X x x_1 = …
  · rw [scg fun _ _ => sum_comm, sum_comm]; refine scg fun a ha => ?_
    --> a : ℕ;  ha : a < 10
    --> ⊢ ∑ x ∈ range M_k, ∑ x_1 ∈ range M_k, (if (lo a ≤ x ∧ x < lo a + ln) ∧ lo a ≤ x_1 ∧ x_1 < lo a + ln then LA (a % 2) (x - lo a) (x_1 - lo a) else 0) * X x x_1 = …
    have l := (h.2.2.1 a ha).1
    --> l : lo a + ln ≤ M_k
    have this (i j : ℕ) := ite_and (lo a ≤ i ∧ i < lo a+ln) (lo a ≤ j ∧ j < lo a+ln) (LA (a%2) (i-lo a) (j-lo a)) 0
    --> this : ∀ (i j : ℕ), (if (lo a ≤ i ∧ i < lo a + ln) ∧ lo a ≤ j ∧ j < lo a + ln then LA (a % 2) (i - lo a) (j - lo a) else 0) = if lo a ≤ i ∧ i < lo a + ln then if lo a ≤ j ∧ j < lo a + ln then LA (a % 2) (i - lo a) (j - lo a) else 0 else 0
    simp only [this, ite_mul, zero_mul, sum_ite_irrel, sum_const_zero, win l, Nat.add_sub_cancel_left]
  --> ⊢ ∑ x ∈ range M_k, ∑ x_1 ∈ range M_k, (if x = x_1 ∧ x < nP then 1 else 0) * X x x_1 = ∑ i ∈ range nP, X i i
  · have := win (o := 0) (n := nP) (k := M_k) (by simpa using h.1.2.2.2.1) fun i => X i i
    --> this : (∑ i ∈ range M_k, if 0 ≤ i ∧ i < 0 + nP then X i i else 0) = ∑ i ∈ range nP, X (0 + i) (0 + i)
    simp only [zero_add] at this; rw [← this]
    --> this : (∑ x ∈ range M_k, if 0 ≤ x ∧ x < nP then X x x else 0) = ∑ x ∈ range nP, X x x
    --> ⊢ … = ∑ x ∈ range M_k, if 0 ≤ x ∧ x < nP then X x x else 0
    exact scg fun i hi => by simp [ite_and, hi]
theorem ell_orb {a i} (ha : a < 10) (hi : i < ln) : ell (lo a+i) = orb a i := by
  obtain ⟨-, p, q⟩ := h.2.2.1 a ha
  --> p : ∀ p < Numerics.lp, li a p < M_n ∧ M_ex (li a p) = lex (a % 2) p ∧ M_cn (li a p) = a ∧ M_pw (li a p) = lw p
  --> q : ∀ i < ln, ∀ q < M_n, M_L (lo a + i) q = ∑ p ∈ range Numerics.lp, if li a p = q then LU (a % 2) i p else 0
  rw [ell_eq (fun r hr => (p r hr).1) (q i hi)]
  --> ⊢ (lin Numerics.lp (LU (a % 2) i) fun r => M_χ (li a r)) = orb a i
  refine scg fun r hr => ?_
  --> r : ℕ;  hr : r < Numerics.lp  ⊢ LU (a % 2) i r • (fun r => M_χ (li a r)) r = LU (a % 2) i r • lχ a r
  obtain ⟨-, a, b, c⟩ := p r hr
  --> ha : a✝ < 10
  --> p : ∀ p < Numerics.lp, li a✝ p < M_n ∧ M_ex (li a✝ p) = lex (a✝ % 2) p ∧ M_cn (li a✝ p) = a✝ ∧ M_pw (li a✝ p) = lw p
  --> q : ∀ i < ln, ∀ q < M_n, M_L (lo a✝ + i) q = ∑ p ∈ range Numerics.lp, if li a✝ p = q then LU (a✝ % 2) i p else 0
  --> a : M_ex (li a✝ r) = lex (a✝ % 2) r;  b : M_cn (li a✝ r) = a✝;  c : M_pw (li a✝ r) = lw r
  --> ⊢ LU (a✝ % 2) i r • (fun r => M_χ (li a✝ r)) r = LU (a✝ % 2) i r • lχ a✝ r
  simp only [M_χ, lχ, a, b, c]
include g s H
theorem one1 (u : TS) : 0 ≤ M_B u u + quad M_k AA fun i => II (ell i) u := by
  set b := fun i => II (ell i) u with hb
  --> ⊢ 0 ≤ (M_B u) u + quad M_k AA b
  obtain ⟨v, hv⟩ : ∃ v, u = lin M_k b M_φ + v := ⟨u-lin M_k b M_φ, by abel⟩
  have d (l) (hl : l < M_k) : ∑ i ∈ range M_k, OD i l * b i = II (ell l) v := by
    have o (i) : OD i l = kd i l - II (ell l) (M_φ i) := by simp only [OD, ell, linL, M_SC_eq]
    have : b l = _ := congrArg (II (ell l)) hv
    --> this : b l = (II (ell l)) (lin M_k b M_φ + v)
    rw [map_add, linR] at this
    --> this : b l = ∑ i ∈ range M_k, b i * (II (ell l)) (M_φ i) + (II (ell l)) v
    simp only [o, sub_mul, sum_sub_distrib, kd, ite_mul, one_mul, zero_mul, sum_ite_eq', mem_range, hl, if_true]
    --> ⊢ b l - ∑ x ∈ range M_k, (II (ell l)) (M_φ x) * b x = (II (ell l)) v
    rw [this]; simp only [mul_comm]; /-> ⊢ … + (II (ell l)) v - ∑ x ∈ range M_k, (II (ell l)) (M_φ x) * b x = (II (ell l)) v -/ ring
  have p : 0 ≤ quad _ _ _ := h.2.2.2.1 b
  --> p : 0 ≤ quad M_k (fun i j => M_K i j + 2 * ∑ l ∈ range M_k, M_La i l * OD j l - ∑ a ∈ range 15, 10 / 9 * om a * ∑ r ∈ range (fk a), OD i (fo a + r) * OD j (fo a + r) + AA i j) b
  simp only [quad_add, quad_sub, quad_mul, quad_sum, quad_outer] at p
  --> p : 0 ≤ quad M_k M_K b + 2 * ∑ x ∈ range M_k, (∑ i ∈ range M_k, M_La i x * b i) * ∑ i ∈ range M_k, OD i x * b i - ∑ x ∈ range 15, 10 / 9 * om x * ∑ x_1 ∈ range (fk x), (∑ i ∈ range M_k, OD i (fo x + x_1) * b i) * ∑ i ∈ range M_k, OD i (fo x + x_1) * b i + quad M_k AA b
  have e1 : II (lin M_k b M_lam) v = ∑ l ∈ range M_k, (∑ i ∈ range M_k, M_La i l * b i) * ∑ i ∈ range M_k, OD i l * b i := by
    rw [show M_lam = fun i => lin M_k (M_La i) ell from funext fun i => (lin_lin ..).symm, lin_lin, linL]
    --> ⊢ ∑ i ∈ range M_k, (∑ i_1 ∈ range M_k, b i_1 * M_La i_1 i) * (II (ell i)) v = …
    exact scg fun l hl => by rw [d l hl]; /-> l : ℕ;  hl : l < M_k  ⊢ (∑ i ∈ range M_k, b i * M_La i l) * (II (ell l)) v = (∑ i ∈ range M_k, M_La i l * b i) * (II (ell l)) v -/ simp only [mul_comm]
  have e2 : ∑ a ∈ range 15, 10/9*om a*∑ r ∈ range (fk a), II (ell (fo a+r)) v^2 = ∑ a ∈ range 15, 10/9*om a*∑ r ∈ range (fk a), (∑ i ∈ range M_k, OD i (fo a+r) * b i) * ∑ i ∈ range M_k, OD i (fo a+r) * b i :=
    scg fun a ha => congrArg _ (scg fun r hr => by rw [d _ (by have := h.1.2.2.2.2 a ha; omega), sq])
  have c := crude s H v
  --> c : 0 ≤ (M_tau - M_eta) * (TT v) v - (1 + M_beta) * (M_WW v) v - M_e * (II v) v + ∑ a ∈ range 15, 10 / 9 * om a * ∑ r ∈ range (fk a), (II (ell (fo a + r))) v ^ 2
  have m := M_gen g b v
  --> m : 2 * (II (lin M_k b M_lam)) v + quad M_k M_K b - M_eta * (TT v) v - M_beta * (M_WW v) v ≤ 1 * (M_B (lin M_k b M_φ)) (lin M_k b M_φ) + 2 * (M_B (lin M_k b M_φ)) v
  clear_value b
  rw [hv]; generalize lin M_k b M_φ = φ at *
  --> φ : ↥TS;  hv : u = φ + v;  m : … ≤ 1 * (M_B φ) φ + 2 * (M_B φ) v
  --> ⊢ 0 ≤ (M_B (φ + v)) (φ + v) + quad M_k AA b
  simp only [map_add, LinearMap.add_apply]
  --> ⊢ 0 ≤ (M_B φ) φ + (M_B v) φ + ((M_B φ) v + (M_B v) v) + quad M_k AA b
  simp only [M_B_eq, TT_s v φ, II_s v φ, M_WW_s v φ] at m ⊢
  --> m : … ≤ 1 * (M_tau * (TT φ) φ - (M_WW φ) φ - M_e * (II φ) φ) + 2 * (M_tau * (TT φ) v - (M_WW φ) v - M_e * (II φ) v)
  --> ⊢ 0 ≤ M_tau * (TT φ) φ - (M_WW φ) φ - M_e * (II φ) φ + (M_tau * (TT φ) v - (M_WW φ) v - M_e * (II φ) v) + (M_tau * (TT φ) v - (M_WW φ) v - M_e * (II φ) v + (M_tau * (TT v) v - (M_WW v) v - M_e * (II v) v)) + quad M_k AA b
  linarith
theorem one2 (f : Space → ℝ) (hu : Test f) : (M_e + ∑ a ∈ range 15, bb a) * ∫ y, f y^2 ≤ form₁ Vx f f + ∑ i ∈ range M_k, ∑ j ∈ range M_k, AA i j * ((∫ y, fn (ell i) y * f y) * ∫ y, fn (ell j) y * f y) := by
  obtain ⟨u, rfl⟩ : ∃ u : TS, fn u = f := ⟨⟨f, hu.trial⟩, rfl⟩
  --> ⊢ (M_e + ∑ a ∈ range 15, bb a) * ∫ (y : Space), fn u y ^ 2 ≤ form₁ Vx (fn u) (fn u) + ∑ i ∈ range M_k, ∑ j ∈ range M_k, AA i j * ((∫ (y : Space), fn (ell i) y * fn u y) * ∫ (y : Space), fn (ell j) y * fn u y)
  have o := one1 h g s H u
  --> o : 0 ≤ (M_B u) u + quad M_k AA fun i => (II (ell i)) u
  rw [M_B_eq, quad, scg fun i _ => scg fun j _ => (by ring : _ = AA i j * (II (ell i) u * II (ell j) u))] at o
  --> o : 0 ≤ M_tau * (TT u) u - (M_WW u) u - M_e * (II u) u + ∑ i ∈ range M_k, ∑ i_1 ∈ range M_k, AA i i_1 * ((II (ell i)) u * (II (ell i_1)) u)
  rw [form_eq wt_Vx, ← II_sq]; simp only [← II_eq]
  --> ⊢ (M_e + ∑ a ∈ range 15, bb a) * (II u) u ≤ (TT u) u + ((Pot Vx wt_Vx) u) u + ∑ i ∈ range M_k, ∑ j ∈ range M_k, AA i j * ((II (ell i)) u * (II (ell j)) u)
  have p := ((ev_II u).mul (∑ a ∈ range 15, bb a)).le (((ev_sq wt_Vx u).add (ev_Wt u)).add (Ev.sum (n := 15) hy fun a _ => ev (f := fun x => 1/‖x-RR a‖^2 * fn u x^2) (by fun_prop))) (ae_off.mono fun x hx => by
    --> x : Space;  hx : ∀ (a : ℕ), x ≠ RR a
    --> ⊢ (∑ a ∈ range 15, bb a) * fn u x ^ 2 ≤ Vx x * fn u x ^ 2 + Wt x * fn u x ^ 2 + ∑ i ∈ range 15, hy i * (1 / ‖x - RR i‖ ^ 2 * fn u x ^ 2)
    simp only [← Wa_sum s, Vx, sum_mul, ← sum_add_distrib]
    --> ⊢ ∑ i ∈ range 15, bb i * fn u x ^ 2 ≤ ∑ x_1 ∈ range 15, ((-nZ x_1 / ‖x - RR x_1‖ + ∑ s ∈ range 4, 65535 / 65536 * qq (4 * x_1 + s) * softCoulomb (1 / √(w0 + qv (4 * x_1 + s))) ‖x - RR x_1‖) * fn u x ^ 2 + Wa x_1 ‖x - RR x_1‖ * fn u x ^ 2 + hy x_1 * (1 / ‖x - RR x_1‖ ^ 2 * fn u x ^ 2))
    refine sum_le_sum fun a ha => ?_
    --> a : ℕ;  ha : a ∈ range 15
    --> ⊢ bb a * fn u x ^ 2 ≤ (-nZ a / ‖x - RR a‖ + ∑ s ∈ range 4, 65535 / 65536 * qq (4 * a + s) * softCoulomb (1 / √(w0 + qv (4 * a + s))) ‖x - RR a‖) * fn u x ^ 2 + Wa a ‖x - RR a‖ * fn u x ^ 2 + hy a * (1 / ‖x - RR a‖ ^ 2 * fn u x ^ 2)
    rw [mem_range] at ha
    --> ha : a < 15
    have r := mesh_le (((minorant_poles (hy a) (-nZ a) (.inl (h.1.2.1 a ha))).add (.sum (J := 4) fun s _ => minorant_soft (65535/65536*qq (4*a+s)) (1/√(w0+qv (4*a+s))))).add (.sum (J := M_J) fun j _ => minorant_gaussian (awc a j) (M_wap j).le)) (h.2.1 a ha) (norm_sub_pos_iff.2 (hx a))
    --> r : bb a ≤ hy a / ‖x - RR a‖ ^ 2 + -nZ a / ‖x - RR a‖ + ∑ j ∈ range 4, 65535 / 65536 * qq (4 * a + j) * softCoulomb (1 / √(w0 + qv (4 * a + j))) ‖x - RR a‖ + ∑ j ∈ range M_J, awc a j * rexp (-M_wa j * ‖x - RR a‖ ^ 2)
    unfold Wa; /-> ⊢ bb a * fn u x ^ 2 ≤ … + (∑ j ∈ range M_J, awc a j * rexp (-M_wa j * ‖x - RR a‖ ^ 2)) * fn u x ^ 2 + … -/ linear_combination fn u x^2 * r)
  --> p : (∑ a ∈ range 15, bb a) * (II u) u ≤ ((Pot Vx wt_Vx) u) u + (M_WW u) u + ∑ i ∈ range 15, hy i * ∫ (x : Space), 1 / ‖x - RR i‖ ^ 2 * fn u x ^ 2
  have q := sum_le_sum (s := range 15) fun a ha => mul_le_mul_of_nonneg_left (hardy hu (RR a)) (h.1.2.1 a (mem_range.1 ha)).le
  --> q : ∑ i ∈ range 15, hy i * ∫ (x : Space), 1 / ‖x - RR i‖ ^ 2 * fn u x ^ 2 ≤ ∑ i ∈ range 15, hy i * (4 * ∫ (x : Space), gradSq (fn u) x)
  rw [← sum_mul, (ev_TT u).2] at q
  --> q : … ≤ (∑ i ∈ range 15, hy i) * (4 * (2 * (TT u) u))
  have t : 0 ≤ TT u u := by rw [TT_self]; /-> ⊢ 0 ≤ (∫ (x : Space), gradSq (fn u) x) / 2 -/ exact div_nonneg (integral_nonneg (gs_nn _)) (by norm_num)
  linear_combination o + p + q + TT u u * h.1.2.2.1
theorem lower (L : Loc.Facts) : Elow ≤ quantity := by
  rw [quantity, (regular_molecule ..).le_groundEnergy_iff_states]
  --> ⊢ ∀ (ψ : (Fin 70 → Space) → ℝ), (molecule 70 35 nuclei).IsState ψ → Elow ≤ (molecule 70 35 nuclei).energy ψ
  rintro ψ ⟨c1, c2, hP, h1⟩
  --> ψ : (Fin 70 → Space) → ℝ;  c1 : ContDiff ℝ (↑⊤) ψ;  c2 : HasCompactSupport ψ
  --> hP : (molecule 70 35 nuclei).Allowed ψ;  h1 : ∫ (x : Fin 70 → Space), ψ x ^ 2 = 1
  have hψ : Test ψ := ⟨c1, c2⟩
  have hP : Pauli 35 ψ := hP
  have l (t) := lift_spin (up := 35) (f := fun i => fn (ell i)) t (by norm_num) hψ wt_Vx (fun _ _ => ra _) (one2 h g s H)
  --> l : ∀ (t : ℕ), (↑(spinCount 70 35 t) * (M_e + ∑ a ∈ range 15, bb a) * ∫ (x : Config 70), ψ x ^ 2) - ∑ a ∈ range M_k, ∑ b ∈ range M_k, AA a b * spinRdm₁ 35 ψ t (fn (ell a)) (fn (ell b)) ≤ ∑ i with spin 35 i = t, ((∫ (x : Config 70), gradSqOf i ψ x) / 2 + ∫ (x : Config 70), Vx (x i) * ψ x ^ 2)
  have l2 := add_spins (l 0) (l 1)
  have ga := AA_sum h fun i j => gam ψ (ell i) (ell j)
  --> ga : ∑ i ∈ range M_k, ∑ j ∈ range M_k, AA i j * gam ψ (ell i) (ell j) = ∑ a ∈ range 10, ∑ i ∈ range ln, ∑ j ∈ range ln, LA (a % 2) i j * gam ψ (ell (lo a + i)) (ell (lo a + j)) + ∑ i ∈ range nP, gam ψ (ell i) (ell i)
  conv_lhs at ga => simp only [gam, sum_range_succ, sum_range_zero, zero_add, mul_add, sum_add_distrib]
  --> ga : ∑ x ∈ range M_k, ∑ x_1 ∈ range M_k, AA x x_1 * spinRdm₁ 35 ψ 0 (fn (ell x)) (fn (ell x_1)) + ∑ x ∈ range M_k, ∑ x_1 ∈ range M_k, AA x x_1 * spinRdm₁ 35 ψ 1 (fn (ell x)) (fn (ell x_1)) = …
  have oc : ∑ i ∈ range nP, gam ψ (ell i) (ell i) ≤ 2*∑ i ∈ range nP, ∑ p ∈ range M_n, M_L i p * ∑ q ∈ range M_n, M_L i q * M_S p q := by
    rw [mul_sum]; refine sum_le_sum fun i _ => ?_
    --> i : ℕ;  x✝ : i ∈ range nP
    --> ⊢ gam ψ (ell i) (ell i) ≤ 2 * ∑ p ∈ range M_n, M_L i p * ∑ q ∈ range M_n, M_L i q * M_S p q
    refine (sum_le_sum fun t _ => spinRdm₁_le t hP hψ.trial.rapid (ra (ell i))).trans_eq ?_
    --> ⊢ ∑ i_1 ∈ range 2, (∫ (y : Space), fn (ell i) y ^ 2) * ∫ (x : Config 70), ψ x ^ 2 = …
    rw [h1, ← II_sq, ell, linL]; /-> ⊢ ∑ i_1 ∈ range 2, (∑ i_2 ∈ range M_n, M_L i i_2 * (II (M_χ i_2)) (lin M_n (M_L i) M_χ)) * 1 = … -/ simp [linR, M_S_eq]
  have lc := sum_le_sum (s := range 10) fun a ha => loc L hP hψ h1 a (mem_range.1 ha)
  --> lc : ∑ i ∈ range 10, (∑ i_1 ∈ range ln, ∑ j ∈ range ln, LA (i % 2) i_1 j * gam ψ (orb i i_1) (orb i j) - Lc (i % 2)) ≤ ∑ i ∈ range 10, ∑ i_1, ∑ j < i_1, ∫ (x : Config 70), (MM i (x i_1) (x j))⁻¹ * ψ x ^ 2
  rw [scg (g := fun a => ∑ i ∈ range ln, ∑ j ∈ range ln, LA (a%2) i j * gam ψ (orb a i) (orb a j)) fun a ha => scg fun i hi => scg fun j hj => by rw [ell_orb h ha hi, ell_orb h ha hj]] at ga
  --> ga : … = ∑ i ∈ range 10, ∑ i_1 ∈ range ln, ∑ j ∈ range ln, LA (i % 2) i_1 j * gam ψ (orb i i_1) (orb i j) + …
  rw [sum_sub_distrib] at lc
  --> lc : ∑ x ∈ range 10, ∑ i ∈ range ln, ∑ j ∈ range ln, LA (x % 2) i j * gam ψ (orb x i) (orb x j) - ∑ x ∈ range 10, Lc (x % 2) ≤ …
  have iw {w : Config 70 → ℝ} (_ : Weight w) : Integrable fun y => w y * ψ y^2 := by fun_prop
  have wv := wt_Vx
  --> wv : Weight Vx
  have pw := ((((ev (f := fun x => ψ x^2) (by fun_prop)).mul (Enn - 65535/65536*(70*(1/√(2*π*w0))+Eself/2))).add (Ev.fsum univ fun (i : Fin 70) _ => ev (f := fun x => Vx (x i) * ψ x^2) (by fun_prop))).add
    (Ev.fsum (range 10) fun a _ => Ev.fsum univ fun i _ => Ev.fsum (Iio i) fun j _ => ev (iw (wt_MM L a i j)))).le (ev (iw (regular_molecule 70 35 nuclei).weight)) (ae_distinct.mono fun x hx => by
      --> x : Config 70;  hx : ∀ (i j : Fin 70), i ≠ j → x i ≠ x j
      --> ⊢ (Enn - 65535 / 65536 * (70 * (1 / √(2 * π * w0)) + Eself / 2)) * ψ x ^ 2 + ∑ i, Vx (x i) * ψ x ^ 2 + ∑ i ∈ range 10, ∑ i_1, ∑ i_2 < i_1, (MM i (x i_1) (x i_2))⁻¹ * ψ x ^ 2 ≤ (molecule 70 35 nuclei).potential x * ψ x ^ 2
      simp only [← sum_mul, ← add_mul]; refine mul_le_mul_of_nonneg_right ?_ (sq_nonneg _)
      --> ⊢ Enn - … + ∑ i, Vx (x i) + ∑ i ∈ range 10, ∑ i_1, ∑ i_2 < i_1, (MM i (x i_1) (x i_2))⁻¹ ≤ (molecule 70 35 nuclei).potential x
      have m0 := L.2.1.1
      --> m0 : 0 < mu
      have o := onsager_clouds x (w := fun _ => w0) (fun _ => by unfold w0; positivity) (range 60) qq (fun s => RR (s/4)) (v := qv) fun a ha => h.1.1 a (mem_range.1 ha)
      --> o : ∑ i, (∑ a ∈ range 60, qq a * softCoulomb (1 / √(w0 + qv a)) ‖x i - RR (a / 4)‖ - 1 / √(2 * π * w0)) - (∑ a ∈ range 60, ∑ b ∈ range 60, qq a * softCoulomb (1 / √(qv a + qv b)) ‖RR (a / 4) - RR (b / 4)‖ * qq b) / 2 ≤ ∑ i, ∑ j < i, softCoulomb (1 / √(w0 + w0)) ‖x i - x j‖
      have e : 1/√(w0+w0) = mu := by rw [show w0+w0 = (mu⁻¹)^2 by unfold w0; ring, sqrt_sq (by positivity)]; /-> ⊢ 1 / mu⁻¹ = mu -/ simp
      have es : Eself = ∑ a ∈ range 60, ∑ b ∈ range 60, qq a * softCoulomb (1/√(qv a+qv b)) ‖RR (a/4)-RR (b/4)‖ * qq b := by simp only [Eself, softc, softCoulomb_eq_boys, dS_eq]
      rw [← es, e, sum_sub_distrib, sum_const, card_univ, Fintype.card_fin, nsmul_eq_mul, Nat.cast_ofNat] at o
      --> o : ∑ x_1, ∑ a ∈ range 60, qq a * softCoulomb (1 / √(w0 + qv a)) ‖x x_1 - RR (a / 4)‖ - 70 * (1 / √(2 * π * w0)) - Eself / 2 ≤ ∑ i, ∑ j < i, softCoulomb mu ‖x i - x j‖
      have sp := sum_le_sum (s := univ) fun i _ => sum_le_sum (s := Iio i) fun j hj => split_le L (hx i j (mem_Iio.1 hj).ne')
      --> sp : ∑ i, ∑ i_1 < i, (∑ a ∈ range 10, (MM a (x i) (x i_1))⁻¹ + 65535 / 65536 * softCoulomb mu ‖x i - x i_1‖) ≤ ∑ i, ∑ i_1 < i, 1 / ‖x i - x i_1‖
      simp only [sum_add_distrib, ← mul_sum] at sp
      --> sp : ∑ x_1, ∑ x_2 < x_1, ∑ a ∈ range 10, (MM a (x x_1) (x x_2))⁻¹ + 65535 / 65536 * ∑ i, ∑ i_1 < i, softCoulomb mu ‖x i - x i_1‖ ≤ ∑ i, ∑ i_1 < i, 1 / ‖x i - x i_1‖
      rw [sum_congr rfl fun i _ => sum_comm, sum_comm] at sp
      --> sp : ∑ y ∈ range 10, ∑ x_1, ∑ x_2 < x_1, (MM y (x x_1) (x x_2))⁻¹ + … ≤ ∑ i, ∑ i_1 < i, 1 / ‖x i - x i_1‖
      have vx (y) : Vx y = 65535/65536*∑ a ∈ range 60, qq a * softCoulomb (1/√(w0+qv a)) ‖y-RR (a/4)‖ - (nuclei.map fun n => n.1/‖y-n.2‖).sum := by
        rw [nuc_eq, sum_nucleiOf, Vx, sum_add_distrib, ← sum_range_div_mod 15 4]
        --> ⊢ ∑ x ∈ range 15, -nZ x / ‖y - RR x‖ + ∑ p ∈ range (15 * 4), 65535 / 65536 * qq (4 * (p / 4) + p % 4) * softCoulomb (1 / √(w0 + qv (4 * (p / 4) + p % 4))) ‖y - RR (p / 4)‖ = … - ∑ a ∈ range 15, (nZ a, !₂[nX a 0, nX a 1, nX a 2]).1 / ‖y - (nZ a, !₂[nX a 0, nX a 1, nX a 2]).2‖
        simp only [Nat.div_add_mod, neg_div, sum_neg_distrib, mul_assoc, ← mul_sum, RR]; /-> ⊢ -∑ x ∈ range 15, nZ x / ‖y - !₂[nX x 0, nX x 1, nX x 2]‖ + 65535 / 65536 * ∑ i ∈ range (15 * 4), qq i * softCoulomb (1 / √(w0 + qv i)) ‖y - !₂[nX (i / 4) 0, nX (i / 4) 1, nX (i / 4) 2]‖ = 65535 / 65536 * ∑ a ∈ range 60, qq a * softCoulomb (1 / √(w0 + qv a)) ‖y - !₂[nX (a / 4) 0, nX (a / 4) 1, nX (a / 4) 2]‖ - ∑ x ∈ range 15, nZ x / ‖y - !₂[nX x 0, nX x 1, nX x 2]‖ -/ ring
      have en : nuclearRepulsion nuclei = Enn := by rw [nuc_eq, nuclearRepulsion_nucleiOf]; /-> ⊢ ∑ a ∈ range 15, ∑ b ∈ range a, nZ a * nZ b / √(∑ k ∈ range 3, (nX a k - nX b k) ^ 2) = Enn -/ rfl
      simp only [molecule, coulomb, vx, sum_sub_distrib, ← mul_sum, en]
      --> ⊢ … + (65535 / 65536 * ∑ i, ∑ a ∈ range 60, qq a * softCoulomb (1 / √(w0 + qv a)) ‖x i - RR (a / 4)‖ - ∑ x_1, (List.map (fun n => n.1 / ‖x x_1 - n.2‖) nuclei).sum) + … ≤ ∑ x_1, ∑ j < x_1, 1 / ‖x x_1 - x j‖ - ∑ x_1, (List.map (fun n => n.1 / ‖x x_1 - n.2‖) nuclei).sum + Enn
      linarith)
  --> pw : (((Enn - 65535 / 65536 * (70 * (1 / √(2 * π * w0)) + Eself / 2)) * ∫ (x : Fin 70 → Space), ψ x ^ 2) + ∑ i, ∫ (x : Fin 70 → Space), Vx (x i) * ψ x ^ 2) + ∑ i ∈ range 10, ∑ i_1, ∑ i_2 < i_1, ∫ (x : Fin 70 → Space), (MM i (x i_1) (x i_2))⁻¹ * ψ x ^ 2 ≤ ∫ (x : Fin 70 → Space), (molecule 70 35 nuclei).potential x * ψ x ^ 2
  rw [energy_eq (regular_molecule ..).weight hψ.trial, Elow]
  --> ⊢ Enn + 70 * (M_e + ∑ a ∈ range 15, bb a) - 2 * ∑ i ∈ range nP, ∑ p ∈ range M_n, M_L i p * ∑ q ∈ range M_n, M_L i q * M_S p q - ∑ a ∈ range 10, Lc (a % 2) - 65535 / 65536 * (70 * (1 / √(2 * π * w0)) + Eself / 2) ≤ ∑ i, (∫ (x : Config 70), gradSqOf i ψ x) / (2 * (molecule 70 35 nuclei).mass i) + ∫ (x : Fin 70 → Space), (molecule 70 35 nuclei).potential x * ψ x ^ 2
  simp only [show ∀ i, (molecule 70 35 nuclei).mass i = 1 from fun _ => rfl, mul_one]
  --> ⊢ … ≤ ∑ x, (∫ (x_1 : Config 70), gradSqOf x ψ x_1) / 2 + …
  rw [sum_add_distrib, show spinCount 70 35 0 = 35 from rfl, show spinCount 70 35 1 = 35 from rfl, Nat.cast_ofNat] at l2
  --> l2 : (35 * (M_e + ∑ a ∈ range 15, bb a) * ∫ (x : Config 70), ψ x ^ 2) - ∑ a ∈ range M_k, ∑ b ∈ range M_k, AA a b * spinRdm₁ 35 ψ 0 (fn (ell a)) (fn (ell b)) + ((35 * (M_e + ∑ a ∈ range 15, bb a) * ∫ (x : Config 70), ψ x ^ 2) - ∑ a ∈ range M_k, ∑ b ∈ range M_k, AA a b * spinRdm₁ 35 ψ 1 (fn (ell a)) (fn (ell b))) ≤ ∑ x, (∫ (x_1 : Config 70), gradSqOf x ψ x_1) / 2 + ∑ x, ∫ (x_1 : Config 70), Vx (x_1 x) * ψ x_1 ^ 2
  rw [h1] at l2 pw
  --> l2 : 35 * (M_e + ∑ a ∈ range 15, bb a) * 1 - … + (35 * (M_e + ∑ a ∈ range 15, bb a) * 1 - …) ≤ …
  --> pw : ((Enn - 65535 / 65536 * (70 * (1 / √(2 * π * w0)) + Eself / 2)) * 1 + ∑ i, ∫ (x : Fin 70 → Space), Vx (x i) * ψ x ^ 2) + ∑ i ∈ range 10, ∑ i_1, ∑ i_2 < i_1, ∫ (x : Fin 70 → Space), (MM i (x i_1) (x i_2))⁻¹ * ψ x ^ 2 ≤ ∫ (x : Fin 70 → Space), (molecule 70 35 nuclei).potential x * ψ x ^ 2
  linarith
end
end AD
end
end

-- Module Up
def Up.Facts : Prop :=
  (∀ «i» : ℕ, «i» < (35 : ℕ) → ((0 : ℝ) < (Numerics.«uW» «i» «i»))) ∧
  (∀ «p» : ℕ, «p» < (Numerics.«un») → (((0 : ℝ) ≤ (Numerics.«ud» «p»)) ∧ (∀ «q» : ℕ, «q» < (Numerics.«un») → ((|(Numerics.«uD» «p» «q»)|) ≤ ((Numerics.«ud» «p») * (Numerics.«ud» «q»)))))) ∧
  True
section
noncomputable section
namespace AD
open QM Real Finset Numerics
def uX (p : ℕ) : Space := .toLp 2 fun k => ux p k
def ub (p : ℕ) := gto (ua p) (uX p) 0
theorem uap (p) : 0 < ua p := pos_pos _
theorem uapq (p q) : 0 < ua p + ua q := add_pos (uap p) (uap q)
theorem uvp (p q) : 0 < uv p q := one_div_pos.2 (uapq p q)
@[fun_prop] theorem ubt (p) : Trial (ub p) := trial_gto (uap p)
theorem ex0 (h u v) : qm_expansion 0 0 0 h u v = 1 := by rw [qm_expansion]; /-> ⊢ (if 0 + 0 < 0 then 0 else if 0 > 0 then (if 0 = 0 then 0 else h * qm_expansion (0 - 1) 0 (0 - 1) h u v) + u * qm_expansion (0 - 1) 0 0 h u v + ↑(0 + 1) * qm_expansion (0 - 1) 0 (0 + 1) h u v else if 0 > 0 then (if 0 = 0 then 0 else h * qm_expansion 0 (0 - 1) (0 - 1) h u v) + v * qm_expansion 0 (0 - 1) 0 h u v + ↑(0 + 1) * qm_expansion 0 (0 - 1) (0 + 1) h u v else 1) = 1 -/ simp
theorem hs0 (p q F) : hermiteSum (ua p) (uX p) 0 (ua q) (uX q) 0 F = uK p q * F ![0,0,0] := by
  simp [hermiteSum, qm_product, ex0, uK, prod_range_succ, uX]; /-> ⊢ rexp (-(ua p * ua q / (ua p + ua q) * (ux p 0 - ux q 0) ^ 2)) * (rexp (-(ua p * ua q / (ua p + ua q) * (ux p 1 - ux q 1) ^ 2)) * (rexp (-(ua p * ua q / (ua p + ua q) * (ux p 2 - ux q 2) ^ 2)) * F ![0, 0, 0])) = rexp (-(ua p * ua q / (ua p + ua q) * (ux p 0 - ux q 0) ^ 2)) * rexp (-(ua p * ua q / (ua p + ua q) * (ux p 1 - ux q 1) ^ 2)) * rexp (-(ua p * ua q / (ua p + ua q) * (ux p 2 - ux q 2) ^ 2)) * F ![0, 0, 0] -/ ring
theorem uS_eq (p q) : uS p q = uK p q * √(π/(ua p+ua q))^3 := by simp [uS, uK, qm_overlap, qm_product, ex0, prod_mul_distrib]
theorem uS_nn (p q) : 0 ≤ uS p q := by rw [uS_eq, uK]; /-> ⊢ 0 ≤ (∏ k ∈ range 3, rexp (-(ua p * ua q / (ua p + ua q)) * (ux p k - ux q k) ^ 2)) * √(π / (ua p + ua q)) ^ 3 -/ positivity
theorem uF_eq (p q r s) : uF p q r s = boys 0 (((uP p q 0-uP r s 0)^2+(uP p q 1-uP r s 1)^2+(uP p q 2-uP r s 2)^2)/(uv p q+uv r s))/√(uv p q+uv r s) := by
  unfold uF; extract_lets v d
  --> v d : ℝ  ⊢ (if d < tiny then boys 0 (d / v) / √v else sp2 * erf √(d / v) / √d) = …
  show _ = boys 0 (d/v)/√v
  --> ⊢ (if d < tiny then boys 0 (d / v) / √v else sp2 * erf √(d / v) / √d) = boys 0 (d / v) / √v
  have v0 : 0 < v := add_pos (uvp ..) (uvp ..)
  clear_value v d
  split_ifs with h; /-> h : d < tiny  ⊢ boys 0 (d / v) / √v = boys 0 (d / v) / √v -/ rfl
  --> h : ¬d < tiny  ⊢ sp2 * erf √(d / v) / √d = boys 0 (d / v) / √v
  have d0 : 0 < d := lt_of_lt_of_le (by norm_num [tiny]) (not_lt.1 h)
  have := softCoulomb_eq_erf (√v)⁻¹ (sqrt_pos.2 d0).ne'
  --> this : softCoulomb (√v)⁻¹ √d = erf ((√v)⁻¹ * √d) / √d
  rw [softCoulomb_eq_boys, inv_pow, sq_sqrt v0.le, sq_sqrt d0.le, inv_mul_eq_div, inv_mul_eq_div] at this
  --> this : 2 * (√v)⁻¹ / √π * boys 0 (d / v) = erf (√d / √v) / √d
  rw [mul_div_assoc, sqrt_div d0.le, ← this, sp2]; /-> ⊢ √π / 2 * (2 * (√v)⁻¹ / √π * boys 0 (d / v)) = boys 0 (d / v) / √v -/ field_simp
theorem uG_ge (w p q r s) : w*uF p q r s ≤ uG w p q r s := by
  unfold uF uG; extract_lets v d
  --> v d : ℝ
  --> ⊢ (w * if d < tiny then boys 0 (d / v) / √v else sp2 * erf √(d / v) / √d) ≤ if d < tiny then w * (boys 0 (d / v) / √v) else (sp2 * if c45 * v < d then max w (w * e45) else w * erf √(d / v)) / √d
  have v0 : 0 < v := add_pos (uvp ..) (uvp ..)
  clear_value v d
  have e (z) : Numerics.erf z = softCoulomb z 1 := by simp [softCoulomb_eq_erf]
  split_ifs with a b
  --> a : d < tiny  ⊢ w * (boys 0 (d / v) / √v) ≤ w * (boys 0 (d / v) / √v)
  · rfl
  --> a : ¬d < tiny;  b : c45 * v < d  ⊢ w * (sp2 * erf √(d / v) / √d) ≤ sp2 * max w (w * e45) / √d
  · have h1 : Numerics.erf √(d/v) ≤ 1 := by simpa [e] using softCoulomb_le √(d/v) one_pos
    have h2 : e45 ≤ Numerics.erf √(d/v) := by
      rw [e45, e, e]; /-> ⊢ softCoulomb 4.5 1 ≤ softCoulomb (√(d / v)) 1 -/ exact softCoulomb_mono 1 (le_sqrt_of_sq_le ((le_div_iff₀ v0).2 b.le))
    have : w*Numerics.erf √(d/v) ≤ max w (w*e45) := by
      rcases le_total 0 w with h | h
      --> h : 0 ≤ w
      exacts [le_max_of_le_left (by nlinarith), le_max_of_le_right (by nlinarith)]
    unfold sp2; /-> ⊢ w * (√π / 2 * erf √(d / v) / √d) ≤ √π / 2 * max w (w * e45) / √d -/ linear_combination √π/2/√d*this
  --> a : ¬d < tiny;  b : ¬c45 * v < d  ⊢ w * (sp2 * erf √(d / v) / √d) ≤ sp2 * (w * erf √(d / v)) / √d
  · exact le_of_eq (by ring)
theorem uE0_ge (p q r s) : (4*uD p q*uD r s - uD p r*uD q s - uD p s*uD q r)*uS r s*uF p q r s ≤ uE0 p q r s := by
  have a := uvp p q; have b := uvp r s
  --> a : 0 < uv p q;  b : 0 < uv r s
  have bo {x : ℝ} (h : 0 ≤ x) : boys 0 x ≤ 1 := by simpa [boys_at_zero] using boys_antitone 0 h
  rw [← uD4]; simp only [uE0]; split_ifs
  --> h✝ : |(uD4 p q * uD r s - uD p r * uD q s - uD p s * uD q r) * uS r s| < uT p q
  --> ⊢ (uD4 p q * uD r s - uD p r * uD q s - uD p s * uD q r) * uS r s * uF p q r s ≤ max ((uD4 p q * uD r s - uD p r * uD q s - uD p s * uD q r) * uS r s) 0 * min (uB p q) (uB r s)
  · rw [uF_eq]
    --> ⊢ … * (boys 0 (((uP p q 0 - uP r s 0) ^ 2 + (uP p q 1 - uP r s 1) ^ 2 + (uP p q 2 - uP r s 2) ^ 2) / (uv p q + uv r s)) / √(uv p q + uv r s)) ≤ …
    refine mul_le_mul (le_max_left ..) (le_min ?_ ?_) (div_nonneg (boys_nonneg ..) (sqrt_nonneg _)) (le_max_right ..) <;>
      exact div_le_div₀ zero_le_one (bo (by positivity)) (by positivity) (sqrt_le_sqrt (by linarith))
  --> h✝ : ¬|(uD4 p q * uD r s - uD p r * uD q s - uD p s * uD q r) * uS r s| < uT p q
  --> ⊢ (uD4 p q * uD r s - uD p r * uD q s - uD p s * uD q r) * uS r s * uF p q r s ≤ uG ((uD4 p q * uD r s - uD p r * uD q s - uD p s * uD q r) * uS r s) p q r s
  · exact uG_ge ..
theorem uE_ge (h : Up.Facts) {p q r s} (hp : p < un) (hq : q < un) (hr : r < un) (hs : s < un) : (4*uD p q*uD r s - uD p r*uD q s - uD p s*uD q r)*uS r s*uF p q r s ≤ uE p q r s := by
  unfold uE; split_ifs with c
  swap; /-> c : ¬uQ r s < uV p q  ⊢ (4 * uD p q * uD r s - uD p r * uD q s - uD p s * uD q r) * uS r s * uF p q r s ≤ uE0 p q r s -/ exact uE0_ge ..
  --> c : uQ r s < uV p q
  --> ⊢ (4 * uD p q * uD r s - uD p r * uD q s - uD p s * uD q r) * uS r s * uF p q r s ≤ uZ p q
  have a := uvp p q; have b := uvp r s
  --> a : 0 < uv p q;  b : 0 < uv r s
  have bo {x : ℝ} (h : 0 ≤ x) : boys 0 x ≤ 1 := by simpa [boys_at_zero] using boys_antitone 0 h
  have f0 : 0 ≤ uF p q r s := by rw [uF_eq]; /-> ⊢ 0 ≤ boys 0 (((uP p q 0 - uP r s 0) ^ 2 + (uP p q 1 - uP r s 1) ^ 2 + (uP p q 2 - uP r s 2) ^ 2) / (uv p q + uv r s)) / √(uv p q + uv r s) -/ exact div_nonneg (boys_nonneg ..) (sqrt_nonneg _)
  have f1 : uF p q r s ≤ uB p q := by rw [uF_eq]; /-> ⊢ boys 0 (((uP p q 0 - uP r s 0) ^ 2 + (uP p q 1 - uP r s 1) ^ 2 + (uP p q 2 - uP r s 2) ^ 2) / (uv p q + uv r s)) / √(uv p q + uv r s) ≤ uB p q -/ exact div_le_div₀ zero_le_one (bo (by positivity)) (by positivity) (sqrt_le_sqrt (by linarith))
  have m {x y u v : ℝ} (a : |x| ≤ u) (b : |y| ≤ v) : -(u*v) ≤ x*y ∧ x*y ≤ u*v := abs_le.1 (by rw [abs_mul]; /-> x y u v : ℝ;  a : |x| ≤ u;  b : |y| ≤ v  ⊢ |x| * |y| ≤ u * v -/ exact mul_le_mul a b (abs_nonneg _) ((abs_nonneg _).trans a))
  obtain ⟨p0, P⟩ := h.2.1 p hp; obtain ⟨q0, Q⟩ := h.2.1 q hq; obtain ⟨r0, R⟩ := h.2.1 r hr; obtain ⟨s0, -⟩ := h.2.1 s hs
  --> p0 : 0 ≤ ud p;  P : ∀ q < un, |uD p q| ≤ ud p * ud q;  q0 : 0 ≤ ud q
  --> Q : ∀ q_1 < un, |uD q q_1| ≤ ud q * ud q_1;  r0 : 0 ≤ ud r;  R : ∀ q < un, |uD r q| ≤ ud r * ud q
  --> s0 : 0 ≤ ud s
  have w : 4*uD p q*uD r s - uD p r*uD q s - uD p s*uD q r ≤ 6*ud p*ud q*ud r*ud s := by
    linarith [(m (P q hq) (R s hs)).2, (m (P r hr) (Q s hs)).1, (m (P s hs) (Q r hr)).1]
  have n := uS_nn r s
  --> n : 0 ≤ uS r s
  have b0 := f0.trans f1
  --> b0 : 0 ≤ uB p q
  rw [uQ] at c; rw [uZ]
  --> c : ud r * ud s * uS r s < uV p q  ⊢ … ≤ 6 * ud p * ud q * uV p q * uB p q
  linear_combination uS r s*uF p q r s*w + 6*ud p*ud q*ud r*ud s*uS r s*f1 + 6*ud p*ud q*uB p q*c.le
def eri (p q r s : ℕ) := ∫ y, ∫ z, (ub p * ub q) y * (ub r * ub s) z / ‖y-z‖
theorem eri_eq (p q r s) : eri p q r s = 2/√π*uS p q*uS r s*uF p q r s := by
  refine (gto_repulsion (uapq p q) (uapq r s)).trans ?_
  --> ⊢ (2 * π ^ 2 * √(π / (ua p + ua q + (ua r + ua s))) / ((ua p + ua q) * (ua r + ua s)) * hermiteSum (ua p) (uX p) 0 (ua q) (uX q) 0 fun t => hermiteSum (ua r) (uX r) 0 (ua s) (uX s) 0 fun s_1 => (-1) ^ (s_1 0 + s_1 1 + s_1 2) * hermiteCoulomb 0 ((ua p + ua q) * (ua r + ua s) / (ua p + ua q + (ua r + ua s))) (t + s_1) (productCentre (ua p) (uX p) (ua q) (uX q) - productCentre (ua r) (uX r) (ua s) (uX s))) = …
  have pc (p q) (k : Fin 3) : productCentre (ua p) (uX p) (ua q) (uX q) k = uP p q k := rfl
  simp only [hs0, show ![0,0,0]+![0,0,0] = ![0,0,0] by decide, hermiteCoulomb_zero, uF_eq, uS_eq, uv, PiLp.sub_apply, pc, Fin.val_zero, Fin.val_one, Fin.val_two]
  have a := uapq p q; have b := uapq r s
  --> a : 0 < ua p + ua q;  b : 0 < ua r + ua s  ⊢ (long)
  generalize ua p+ua q = x at *; generalize ua r+ua s = y at *
  --> x : ℝ;  a : 0 < x;  y : ℝ;  b : 0 < y  ⊢ (long)
  rw [show 1/x+1/y = (x+y)/(x*y) by field_simp; ring, div_div_eq_mul_div _ (x+y), mul_div_assoc _ (x*y), mul_comm (x*y/(x+y))]
  generalize boys 0 _ = B
  --> B : ℝ
  --> ⊢ 2 * π ^ 2 * √(π / (x + y)) / (x * y) * (uK p q * (uK r s * ((-1) ^ (![0, 0, 0] 0 + ![0, 0, 0] 1 + ![0, 0, 0] 2) * ((-2 * (x * y / (x + y))) ^ 0 * B)))) = 2 / √π * (uK p q * √(π / x) ^ 3) * (uK r s * √(π / y) ^ 3) * (B / √((x + y) / (x * y)))
  have c (z : ℝ) (h : 0 < z) : √(π/z)^3 = π/z*(√π/√z) := by rw [pow_succ, sq_sqrt (by positivity), sqrt_div pi_pos.le]
  rw [c x a, c y b, sqrt_div pi_pos.le, sqrt_div (add_pos a b).le, sqrt_mul a.le]
  --> ⊢ 2 * π ^ 2 * (√π / √(x + y)) / (x * y) * … = 2 / √π * (uK p q * (π / x * (√π / √x))) * (uK r s * (π / y * (√π / √y))) * (B / (√(x + y) / (√x * √y)))
  simp; /-> ⊢ … * (uK p q * (uK r s * B)) = … -/ field_simp
theorem uH_eq (p q) : form₁ (fun y => -(nuclei.map fun n => n.1/‖y-n.2‖).sum) (ub p) (ub q) = uH p q := by
  simp only [nuc_eq, sum_nucleiOf]
  --> ⊢ form₁ (fun y => -∑ x ∈ range 15, nZ x / ‖y - !₂[nX x 0, nX x 1, nX x 2]‖) (ub p) (ub q) = uH p q
  rw [form₁_eq (by fun_prop) (ubt p) (ubt q), uH, sub_eq_add_neg]; congr 1
  --> ⊢ ∑ k, (∫ (x : Space), pd (unit k) (ub p) x * pd (unit k) (ub q) x) / 2 = ∑ k ∈ range 3, (∏ j ∈ range 3, if j = k then qm_slopes (ua p) (ux p j) 0 (ua q) (ux q j) 0 else qm_overlap (ua p) (ux p j) 0 (ua q) (ux q j) 0) / 2
  · simp only [ub, gto_slopes (uapq p q), sum_range, prod_range, Fin.val_inj]; /-> ⊢ ∑ x, (∏ x_1, if x_1 = x then qm_slopes (ua p) ((uX p).ofLp x_1) (0 x_1) (ua q) ((uX q).ofLp x_1) (0 x_1) else qm_overlap (ua p) ((uX p).ofLp x_1) (0 x_1) (ua q) ((uX q).ofLp x_1) (0 x_1)) / 2 = ∑ x, (∏ x_1, if x_1 = x then qm_slopes (ua p) (ux p ↑x_1) 0 (ua q) (ux q ↑x_1) 0 else qm_overlap (ua p) (ux p ↑x_1) 0 (ua q) (ux q ↑x_1) 0) / 2 -/ rfl
  --> ⊢ ∫ (x : Space), (-∑ x_1 ∈ range 15, nZ x_1 / ‖x - !₂[nX x_1 0, nX x_1 1, nX x_1 2]‖) * (ub p x * ub q x) = -∑ a ∈ range 15, nZ a * (2 * π / (ua p + ua q) * uK p q * boys 0 ((ua p + ua q) * ∑ k ∈ range 3, (uP p q k - nX a k) ^ 2))
  simp only [neg_mul, integral_neg]; congr 1
  --> ⊢ ∫ (a : Space), (∑ x ∈ range 15, nZ x / ‖a - !₂[nX x 0, nX x 1, nX x 2]‖) * (ub p a * ub q a) = …
  refine ((Ev.sum (n := 15) nZ fun a _ => ev (f := fun x => 1/‖x-RR a‖*(ub p x*ub q x)) (by fun_prop)).cg fun x => ?_).2.trans (scg fun a _ => ?_)
  --> x : Space
  --> ⊢ (∑ x_1 ∈ range 15, nZ x_1 / ‖x - !₂[nX x_1 0, nX x_1 1, nX x_1 2]‖) * (ub p x * ub q x) = ∑ i ∈ range 15, nZ i * (1 / ‖x - RR i‖ * (ub p x * ub q x))
  · rw [sum_mul]; /-> ⊢ ∑ i ∈ range 15, nZ i / ‖x - !₂[nX i 0, nX i 1, nX i 2]‖ * (ub p x * ub q x) = … -/ exact scg fun _ _ => by rw [RR]; /-> x✝ : x✝¹ < 15  ⊢ nZ x✝¹ / ‖x - !₂[nX x✝¹ 0, nX x✝¹ 1, nX x✝¹ 2]‖ * (ub p x * ub q x) = nZ x✝¹ * (1 / ‖x - !₂[nX x✝¹ 0, nX x✝¹ 1, nX x✝¹ 2]‖ * (ub p x * ub q x)) -/ ring
  --> a : ℕ;  x✝ : a < 15  ⊢ nZ a * ∫ (x : Space), 1 / ‖x - RR a‖ * (ub p x * ub q x) = …
  · rw [ub, ub, gto_coulomb (uapq p q), hs0, hermiteCoulomb_zero]
    --> ⊢ nZ a * (2 * π / (ua p + ua q) * (uK p q * ((-2 * (ua p + ua q)) ^ 0 * boys 0 ((ua p + ua q) * ((productCentre (ua p) (uX p) (ua q) (uX q) - RR a).ofLp 0 ^ 2 + (productCentre (ua p) (uX p) (ua q) (uX q) - RR a).ofLp 1 ^ 2 + (productCentre (ua p) (uX p) (ua q) (uX q) - RR a).ofLp 2 ^ 2))))) = …
    simp [sum_range_succ, productCentre, RR_k, uP, uX, mul_assoc]
theorem tri_sum (n) (f : ℕ → ℕ → ℝ) (h : ∀ p q, f p q = f q p) : ∑ p ∈ range n, ∑ q ∈ range n, f p q = ∑ p ∈ range n, ∑ q ∈ range (p+1), half (f p q) p q := by
  induction n with
  --> ⊢ ∑ p ∈ range 0, ∑ q ∈ range 0, f p q = ∑ p ∈ range 0, ∑ q ∈ range (p + 1), half (f p q) p q
  | zero => rfl
  | succ n ih =>
    --> ih : ∑ p ∈ range n, ∑ q ∈ range n, f p q = ∑ p ∈ range n, ∑ q ∈ range (p + 1), half (f p q) p q
    --> ⊢ ∑ p ∈ range (n + 1), ∑ q ∈ range (n + 1), f p q = ∑ p ∈ range (n + 1), ∑ q ∈ range (p + 1), half (f p q) p q
    rw [sum_range_succ, sum_range_succ (fun p => ∑ q ∈ range (p+1), _), ← ih]
    --> ⊢ ∑ x ∈ range n, ∑ q ∈ range (n + 1), f x q + ∑ q ∈ range (n + 1), f n q = ∑ p ∈ range n, ∑ q ∈ range n, f p q + ∑ q ∈ range (n + 1), half (f n q) n q
    simp only [sum_range_succ, sum_add_distrib]
    --> ⊢ ∑ x ∈ range n, ∑ q ∈ range n, f x q + ∑ x ∈ range n, f x n + (∑ q ∈ range n, f n q + f n n) = ∑ x ∈ range n, ∑ q ∈ range n, f x q + (∑ q ∈ range n, half (f n q) n q + half (f n n) n n)
    rw [scg (f := fun q => half (f n q) n q) fun q hq => if_neg hq.ne']
    --> ⊢ … = ∑ x ∈ range n, ∑ q ∈ range n, f x q + (∑ i ∈ range n, (f n i + f n i) + half (f n n) n n)
    simp [half, sum_add_distrib, h _ n]; /-> ⊢ ∑ x ∈ range n, ∑ q ∈ range n, f x q + ∑ x ∈ range n, f n x + (∑ x ∈ range n, f n x + f n n) = ∑ x ∈ range n, ∑ q ∈ range n, f x q + (∑ x ∈ range n, f n x + ∑ x ∈ range n, f n x + f n n) -/ ring
theorem half_eq (x p q) : half x p q = half 1 p q * x := by unfold half; /-> ⊢ (if p = q then x else x + x) = (if p = q then 1 else 1 + 1) * x -/ split_ifs <;> ring
theorem half_nn (p q) : 0 ≤ half 1 p q := by unfold half; /-> ⊢ 0 ≤ if p = q then 1 else 1 + 1 -/ split_ifs <;> norm_num
theorem eight (n) (f : T4) (a : ∀ p q r s, f p q r s = f q p r s) (b : ∀ p q r s, f p q r s = f r s p q) :
    S4 n f = ∑ p ∈ range n, ∑ q ∈ range (p+1), ∑ r ∈ range (p+1), ∑ s ∈ range (r+1), half 1 p q * half 1 r s * half 1 p r * f p q r s := by
  obtain ⟨w, hw⟩ : ∃ w : ℕ → ℕ → ℝ, ∀ x p q, half x p q = w p q * x := ⟨_, half_eq⟩
  rw [S4, tri_sum n _ fun p q => by simp only [a p q]]
  --> ⊢ ∑ p ∈ range n, ∑ q ∈ range (p + 1), half (∑ k ∈ range n, ∑ l ∈ range n, f p q k l) p q = …
  simp only [fun p q => tri_sum n (f p q) fun r s => by rw [b, a, b], hw, mul_sum, mul_one]
  --> ⊢ ∑ x ∈ range n, ∑ x_1 ∈ range (x + 1), ∑ x_2 ∈ range n, ∑ i ∈ range (x_2 + 1), w x x_1 * (w x_2 i * f x x_1 x_2 i) = ∑ x ∈ range n, ∑ x_1 ∈ range (x + 1), ∑ x_2 ∈ range (x + 1), ∑ x_3 ∈ range (x_2 + 1), w x x_1 * w x_2 x_3 * w x x_2 * f x x_1 x_2 x_3
  rw [scg fun _ _ => sum_comm, tri_sum n _ fun p r => by rw [sum_comm]; /-> p r : ℕ  ⊢ ∑ y ∈ range (r + 1), ∑ x ∈ range (p + 1), w p x * (w r y * f p x r y) = ∑ x ∈ range (r + 1), ∑ i ∈ range (p + 1), w r x * (w p i * f r x p i) -/ exact scg fun _ _ => scg fun _ _ => by rw [b]; /-> x✝² : x✝³ < r + 1;  x✝ : x✝¹ < p + 1  ⊢ w p x✝¹ * (w r x✝³ * f r x✝³ p x✝¹) = w r x✝³ * (w p x✝¹ * f r x✝³ p x✝¹) -/ ring]
  --> ⊢ ∑ p ∈ range n, ∑ q ∈ range (p + 1), half (∑ x ∈ range (p + 1), ∑ i ∈ range (q + 1), w p x * (w q i * f p x q i)) p q = …
  simp only [hw, mul_sum]
  --> ⊢ ∑ x ∈ range n, ∑ x_1 ∈ range (x + 1), ∑ x_2 ∈ range (x + 1), ∑ i ∈ range (x_1 + 1), w x x_1 * (w x x_2 * (w x_1 i * f x x_2 x_1 i)) = …
  refine scg fun _ _ => sum_comm.trans (scg fun _ _ => scg fun _ _ => scg fun _ _ => by ring)
theorem upper (h : Up.Facts) : quantity ≤ Eup := by
  have o : Orbitals 35 (combine un ub uU) := orbitals_of_gramSchmidt (fun p _ => ubt p) uS uc uW
    (fun p _ q _ => by rw [ub, ub, gto_overlap (uapq p q), uS, prod_range]; rfl) (fun j _ i _ => by rw [uW]; rfl) (fun i p => by rw [uU]) h.1
  obtain ⟨t, P, n⟩ := occupy_spec (N := 70) o o rfl
  --> t : Trial (occupy 70 35 (combine un ub uU) (combine un ub uU))
  --> P : Pauli 35 (occupy 70 35 (combine un ub uU) (combine un ub uU))
  --> n : ∫ (x : Config 70), occupy 70 35 (combine un ub uU) (combine un ub uU) x ^ 2 = 1
  refine (regular_molecule 70 35 nuclei).groundEnergy_le ((smoothable_pauli 35).admits t P) (by rw [n]; norm_num) ?_
  --> ⊢ (molecule 70 35 nuclei).energy (occupy 70 35 (combine un ub uU) (combine un ub uU)) ≤ Eup * ∫ (x : Config 70), occupy 70 35 (combine un ub uU) (combine un ub uU) x ^ 2
  rw [n, mul_one, ← form_self, (elements_molecule 70 35 nuclei).density (P := uD) (Q := uD) (fun p _ => ubt p) o o rfl (fun _ _ => rfl) (fun _ _ => rfl), Eup]
  refine add_le_add (add_le_add (by rw [nuc_eq, nuclearRepulsion_nucleiOf]; rfl) (by simp only [uH_eq, two_mul, le_refl])) ?_
  --> ⊢ (∑ p ∈ range un, ∑ q ∈ range un, ∑ r ∈ range un, ∑ s ∈ range un, ((uD p q + uD p q) * (uD r s + uD r s) - uD p s * uD q r - uD p s * uD q r) * ∫ (y : Space) (z : Space), (ub p * ub q) y * (ub r * ub s) z / ‖y - z‖) / 2 ≤ (∑ p ∈ range un, ∑ q ∈ range (p + 1), half (uS p q * uR p q) p q) / √π
  show (S4 un fun p q r s => ((uD p q+uD p q)*(uD r s+uD r s) - uD p s*uD q r - uD p s*uD q r) * eri p q r s)/2 ≤ _
  --> ⊢ (S4 un fun p q r s => … * eri p q r s) / 2 ≤ …
  have ds (p q) : uD p q = uD q p := by simp only [uD, mul_comm]
  have e1 (p q r s) : eri p q r s = eri q p r s := by simp only [eri, mul_comm (ub p)]
  have e2 (p q r s) : eri p q r s = eri r s p q := (posKernel_coulomb (u := fun z : ℕ × ℕ => fun x => ub z.1 x * ub z.2 x) fun _ => by fun_prop).symm (p,q) (r,s)
  have : (S4 un fun p q r s => ((uD p q+uD p q)*(uD r s+uD r s) - uD p s*uD q r - uD p s*uD q r) * eri p q r s) = S4 un fun p q r s => (4*uD p q*uD r s - uD p r*uD q s - uD p s*uD q r) * eri p q r s := by
    have z := s12 un fun p q r s => uD p s*uD q r*eri p q r s
    --> z : (S4 un fun p q r s => uD p s * uD q r * eri p q r s) = S4 un fun i j k l => uD j l * uD i k * eri j i k l
    refine add_right_cancel (b := S4 un fun p q r s => uD p s*uD q r*eri p q r s) ?_
    --> ⊢ (… + S4 un fun p q r s => uD p s * uD q r * eri p q r s) = (S4 un …) + S4 un fun p q r s => uD p s * uD q r * eri p q r s
    conv_rhs => rw [z]
    --> ⊢ … = … + S4 un fun i j k l => uD j l * uD i k * eri j i k l
    simp only [← S4_add]; /-> ⊢ (S4 un fun i j k l => ((uD i j + uD i j) * (uD k l + uD k l) - uD i l * uD j k - uD i l * uD j k) * eri i j k l + uD i l * uD j k * eri i j k l) = S4 un fun i j k l => (4 * uD i j * uD k l - uD i k * uD j l - uD i l * uD j k) * eri i j k l + uD j l * uD i k * eri j i k l -/ exact S4_cg fun p _ q _ r _ s _ => by rw [e1 q p]; /-> p : ℕ;  x✝³ : p < un;  q : ℕ;  x✝² : q < un;  r : ℕ;  x✝¹ : r < un;  s : ℕ;  x✝ : s < un  ⊢ ((uD p q + uD p q) * (uD r s + uD r s) - uD p s * uD q r - uD p s * uD q r) * eri p q r s + uD p s * uD q r * eri p q r s = (4 * uD p q * uD r s - uD p r * uD q s - uD p s * uD q r) * eri p q r s + uD q s * uD p r * eri p q r s -/ ring
  rw [this, eight _ _ (fun p q r s => by rw [e1, ds p q]; ring) (fun p q r s => by rw [e2, ds p r, ds q s, ds p s, ds q r]; /-> p q r s : ℕ  ⊢ (4 * uD p q * uD r s - uD r p * uD s q - uD s p * uD r q) * eri r s p q = (4 * uD r s * uD p q - uD r p * uD s q - uD r q * uD s p) * eri r s p q -/ ring)]
  --> ⊢ (∑ p ∈ range un, ∑ q ∈ range (p + 1), ∑ r ∈ range (p + 1), ∑ s ∈ range (r + 1), half 1 p q * half 1 r s * half 1 p r * ((4 * uD p q * uD r s - uD p r * uD q s - uD p s * uD q r) * eri p q r s)) / 2 ≤ …
  simp only [sum_div]
  --> ⊢ ∑ x ∈ range un, ∑ x_1 ∈ range (x + 1), ∑ x_2 ∈ range (x + 1), ∑ i ∈ range (x_2 + 1), half 1 x x_1 * half 1 x_2 i * half 1 x x_2 * ((4 * uD x x_1 * uD x_2 i - uD x x_2 * uD x_1 i - uD x i * uD x_1 x_2) * eri x x_1 x_2 i) / 2 ≤ ∑ x ∈ range un, ∑ i ∈ range (x + 1), half (uS x i * uR x i) x i / √π
  refine sum_le_sum fun p hp => sum_le_sum fun q hq => ?_
  --> p : ℕ;  hp : p ∈ range un;  q : ℕ;  hq : q ∈ range (p + 1)
  --> ⊢ ∑ x ∈ range (p + 1), ∑ i ∈ range (x + 1), half 1 p q * half 1 x i * half 1 p x * ((4 * uD p q * uD x i - uD p x * uD q i - uD p i * uD q x) * eri p q x i) / 2 ≤ half (uS p q * uR p q) p q / √π
  rw [half_eq (_*_), uR, if_pos (mem_range_succ_iff.1 hq)]; simp only [mul_sum, sum_div]
  --> ⊢ … ≤ ∑ x ∈ range (p + 1), ∑ i ∈ range (x + 1), half 1 p q * (uS p q * half (half (uE p q x i) x i) p x) / √π
  refine sum_le_sum fun r hr => sum_le_sum fun s hs => ?_
  --> r : ℕ;  hr : r ∈ range (p + 1);  s : ℕ;  hs : s ∈ range (r + 1)
  --> ⊢ half 1 p q * half 1 r s * half 1 p r * ((4 * uD p q * uD r s - uD p r * uD q s - uD p s * uD q r) * eri p q r s) / 2 ≤ half 1 p q * (uS p q * half (half (uE p q r s) r s) p r) / √π
  rw [mem_range] at hp hq hr hs
  --> hp : p < un;  hq : q < p + 1;  hr : r < p + 1;  hs : s < r + 1
  rw [half_eq (half ..), half_eq (uE ..), eri_eq]
  --> ⊢ … * (… * (2 / √π * uS p q * uS r s * uF p q r s)) / 2 ≤ half 1 p q * (uS p q * (half 1 p r * (half 1 r s * uE p q r s))) / √π
  have := half_nn p q; have := half_nn r s; have := half_nn p r; have := uS_nn p q
  --> this✝² : 0 ≤ half 1 p q;  this✝¹ : 0 ≤ half 1 r s;  this✝ : 0 ≤ half 1 p r;  this : 0 ≤ uS p q
  linear_combination half 1 p q*half 1 r s*half 1 p r*uS p q/√π * uE_ge h (q := q) (r := r) (s := s) hp (by omega) (by omega) (by omega)
end AD
end
end

-- Module Main
def Main.Facts : Prop :=
  ((-(484.292 : ℝ)) ≤ (Numerics.«Elow»)) ∧
  ((Numerics.«Eup») < (-(464.29 : ℝ))) ∧
  True
theorem Facts.GenM (h : _root_.Facts) : GenM.Facts :=
  ⟨h.1, h.2.1, trivial⟩
theorem Facts.Sh (h : _root_.Facts) : Sh.Facts :=
  ⟨h.2.2.1, h.2.2.2.1, h.2.2.2.2.1, h.2.2.2.2.2.1, trivial⟩
theorem Facts.GenN (h : _root_.Facts) : GenN.Facts :=
  ⟨h.2.2.2.2.2.2.1, h.2.2.2.2.2.2.2.1, trivial⟩
theorem Facts.CrN (h : _root_.Facts) : CrN.Facts :=
  ⟨h.2.2.2.2.2.2.2.2.1, h.2.2.2.2.2.2.2.2.2.1, h.2.2.2.2.2.2.2.2.2.2.1, h.2.2.2.2.2.2.2.2.2.2.2.1, h.2.2.2.2.2.2.2.2.2.2.2.2.1, trivial⟩
theorem Facts.GenC (h : _root_.Facts) : GenC.Facts :=
  ⟨h.2.2.2.2.2.2.2.2.2.2.2.2.2.1, h.2.2.2.2.2.2.2.2.2.2.2.2.2.2.1, trivial⟩
theorem Facts.CrC (h : _root_.Facts) : CrC.Facts := …  -- left out, as it's much like another proof
theorem Facts.GenH (h : _root_.Facts) : GenH.Facts :=
  ⟨h.2.2.2.2.2.2.2.2.2.2.2.2.2.2.2.2.2.2.2.2.1, h.2.2.2.2.2.2.2.2.2.2.2.2.2.2.2.2.2.2.2.2.2.1, trivial⟩
theorem Facts.CrH (h : _root_.Facts) : CrH.Facts :=
  ⟨h.2.2.2.2.2.2.2.2.2.2.2.2.2.2.2.2.2.2.2.2.2.2.1, h.2.2.2.2.2.2.2.2.2.2.2.2.2.2.2.2.2.2.2.2.2.2.2.1, h.2.2.2.2.2.2.2.2.2.2.2.2.2.2.2.2.2.2.2.2.2.2.2.2.1, h.2.2.2.2.2.2.2.2.2.2.2.2.2.2.2.2.2.2.2.2.2.2.2.2.2.1, h.2.2.2.2.2.2.2.2.2.2.2.2.2.2.2.2.2.2.2.2.2.2.2.2.2.2.1, trivial⟩
theorem Facts.Loc (h : _root_.Facts) : Loc.Facts :=
  ⟨h.2.2.2.2.2.2.2.2.2.2.2.2.2.2.2.2.2.2.2.2.2.2.2.2.2.2.2.1, h.2.2.2.2.2.2.2.2.2.2.2.2.2.2.2.2.2.2.2.2.2.2.2.2.2.2.2.2.1, h.2.2.2.2.2.2.2.2.2.2.2.2.2.2.2.2.2.2.2.2.2.2.2.2.2.2.2.2.2.1, h.2.2.2.2.2.2.2.2.2.2.2.2.2.2.2.2.2.2.2.2.2.2.2.2.2.2.2.2.2.2.1, h.2.2.2.2.2.2.2.2.2.2.2.2.2.2.2.2.2.2.2.2.2.2.2.2.2.2.2.2.2.2.2.1, h.2.2.2.2.2.2.2.2.2.2.2.2.2.2.2.2.2.2.2.2.2.2.2.2.2.2.2.2.2.2.2.2.1, h.2.2.2.2.2.2.2.2.2.2.2.2.2.2.2.2.2.2.2.2.2.2.2.2.2.2.2.2.2.2.2.2.2.1, h.2.2.2.2.2.2.2.2.2.2.2.2.2.2.2.2.2.2.2.2.2.2.2.2.2.2.2.2.2.2.2.2.2.2.1, h.2.2.2.2.2.2.2.2.2.2.2.2.2.2.2.2.2.2.2.2.2.2.2.2.2.2.2.2.2.2.2.2.2.2.2.1, h.2.2.2.2.2.2.2.2.2.2.2.2.2.2.2.2.2.2.2.2.2.2.2.2.2.2.2.2.2.2.2.2.2.2.2.2.1, trivial⟩
theorem Facts.Low (h : _root_.Facts) : Low.Facts :=
  ⟨h.2.2.2.2.2.2.2.2.2.2.2.2.2.2.2.2.2.2.2.2.2.2.2.2.2.2.2.2.2.2.2.2.2.2.2.2.2.1, h.2.2.2.2.2.2.2.2.2.2.2.2.2.2.2.2.2.2.2.2.2.2.2.2.2.2.2.2.2.2.2.2.2.2.2.2.2.2.1, h.2.2.2.2.2.2.2.2.2.2.2.2.2.2.2.2.2.2.2.2.2.2.2.2.2.2.2.2.2.2.2.2.2.2.2.2.2.2.2.1, h.2.2.2.2.2.2.2.2.2.2.2.2.2.2.2.2.2.2.2.2.2.2.2.2.2.2.2.2.2.2.2.2.2.2.2.2.2.2.2.2.1, trivial⟩
theorem Facts.Up (h : _root_.Facts) : Up.Facts :=
  ⟨h.2.2.2.2.2.2.2.2.2.2.2.2.2.2.2.2.2.2.2.2.2.2.2.2.2.2.2.2.2.2.2.2.2.2.2.2.2.2.2.2.2.1, h.2.2.2.2.2.2.2.2.2.2.2.2.2.2.2.2.2.2.2.2.2.2.2.2.2.2.2.2.2.2.2.2.2.2.2.2.2.2.2.2.2.2.1, trivial⟩
theorem Facts.Main (h : _root_.Facts) : Main.Facts :=
  ⟨h.2.2.2.2.2.2.2.2.2.2.2.2.2.2.2.2.2.2.2.2.2.2.2.2.2.2.2.2.2.2.2.2.2.2.2.2.2.2.2.2.2.2.2.1, h.2.2.2.2.2.2.2.2.2.2.2.2.2.2.2.2.2.2.2.2.2.2.2.2.2.2.2.2.2.2.2.2.2.2.2.2.2.2.2.2.2.2.2.2.1, trivial⟩
section
theorem main : Facts → Claim (-484.292) ∧ ¬Claim (-464.29) := fun h => by
  --> ⊢ Claim (-484.292) ∧ ¬Claim (-464.29)
  have l := AD.lower h.Low h.GenM h.Sh (fun a ha => by
    --> a : ℕ;  ha : a < 15  ⊢ AD.Atom a
    have : Numerics.aty a = 0 ∨ Numerics.aty a = 1 ∨ Numerics.aty a = 2 := by unfold Numerics.aty; /-> ⊢ (if a < 10 then a % 2 else 2) = 0 ∨ (if a < 10 then a % 2 else 2) = 1 ∨ (if a < 10 then a % 2 else 2) = 2 -/ split_ifs <;> omega
    rcases this with t | t | t
    --> t : Numerics.aty a = 0
    exacts [AD.N_atom h.GenN h.CrN h.Sh a ha t, AD.C_atom h.GenC h.CrC h.Sh a ha t, AD.H_atom h.GenH h.CrH h.Sh a ha t]) h.Loc
  --> l : Numerics.Elow ≤ quantity
  have u := AD.upper h.Up
  --> u : quantity ≤ Numerics.Eup
  obtain ⟨a, b, -⟩ := h.Main
  --> a : -484.292 ≤ Numerics.Elow;  b : Numerics.Eup < -464.29
  unfold Claim
  --> ⊢ -484.292 ≤ quantity ∧ ¬-464.29 ≤ quantity
  constructor <;> linarith
end
```
